# H₆²⁺: spin 2 and given symmetry: bounds proved in Lean

## Problem

I want rigorous lower and upper bounds on the lowest energy, in hartree, of H₆²⁺ as a prism of 6 nuclei with neighbours about 2.2 bohr apart, among states with total spin 2 and a wave function that is odd under (x, y, z) → (-x, -z, -y). The Hamiltonian is the nonrelativistic Coulomb one, with fixed point nuclei, and the energy includes their repulsion. The Lean file below gives their positions in bohr.

## Result

The exact value is between -2.196512 and -1.329266. The bounds differ by 39% of the size of the lower one.

## The claim in Lean 4

```lean
import Mathlib

open MeasureTheory

abbrev Space := EuclideanSpace ℝ (Fin 3)

/-- `N` quantum particles: their masses, their potential energy, and a condition on their wave function. -/
structure Particles (N : ℕ) where
  mass : Fin N → ℝ
  potential : (Fin N → Space) → ℝ
  Allowed : ((Fin N → Space) → ℝ) → Prop

def Particles.IsState {N : ℕ} (S : Particles N) (ψ : (Fin N → Space) → ℝ) : Prop :=
  ContDiff ℝ (⊤ : ℕ∞) ψ ∧ HasCompactSupport ψ ∧ S.Allowed ψ ∧ ∫ x, ψ x ^ 2 = 1

noncomputable def kinetic {N : ℕ} (mass : Fin N → ℝ) (ψ : (Fin N → Space) → ℝ)
    (x : Fin N → Space) : ℝ :=
  ∑ i, ∑ k, fderiv ℝ ψ x (Pi.single i (EuclideanSpace.single k 1)) ^ 2 / (2 * mass i)

noncomputable def Particles.energy {N : ℕ} (S : Particles N) (ψ : (Fin N → Space) → ℝ) : ℝ :=
  ∫ x, (kinetic S.mass ψ x + S.potential x * ψ x ^ 2)

noncomputable def Particles.groundEnergy {N : ℕ} (S : Particles N) : ℝ :=
  sInf (S.energy '' {ψ | S.IsState ψ})

/-- The Pauli principle for electrons, of which the first `up` have spin up and the rest spin down. -/
def Pauli {N : ℕ} (up : ℕ) (ψ : (Fin N → Space) → ℝ) : Prop :=
  ∀ i j : Fin N, i ≠ j → (i.val < up ↔ j.val < up) → ∀ x, ψ (x ∘ Equiv.swap i j) = -ψ x

/-- The Coulomb energy of electrons at `x`, among nuclei given as (charge, position). -/
noncomputable def coulomb {N : ℕ} (nuclei : List (ℝ × Space)) (x : Fin N → Space) : ℝ :=
  ∑ i, ((∑ j ∈ Finset.Iio i, 1 / ‖x i - x j‖) - (nuclei.map fun n => n.1 / ‖x i - n.2‖).sum)

/-- The Coulomb repulsion of the nuclei, with each pair counted once. -/
noncomputable def nuclearRepulsion : List (ℝ × Space) → ℝ
  | [] => 0
  | n :: rest => (rest.map fun m => n.1 * m.1 / ‖n.2 - m.2‖).sum + nuclearRepulsion rest

/-- `N` electrons, `up` of them with spin up, among fixed nuclei. -/
noncomputable def molecule (N up : ℕ) (nuclei : List (ℝ × Space)) : Particles N where
  mass _ := 1
  potential x := coulomb nuclei x + nuclearRepulsion nuclei
  Allowed := Pauli up

/-- The same particles, with a further condition on their wave function. -/
def Particles.restrict {N : ℕ} (S : Particles N) (P : ((Fin N → Space) → ℝ) → Prop) : Particles N :=
  { S with Allowed := fun ψ => S.Allowed ψ ∧ P ψ }

/-- The same particles, with `V` added to their potential energy. -/
def Particles.perturb {N : ℕ} (S : Particles N) (V : (Fin N → Space) → ℝ) : Particles N :=
  { S with potential := fun x => S.potential x + V x }

/-- The energy levels, by the min-max principle. They are counted from 0, with multiplicity. -/
noncomputable def Particles.level {N : ℕ} (S : Particles N) (k : ℕ) : ℝ :=
  sInf {E | ∃ ψ : Fin (k + 1) → (Fin N → Space) → ℝ, ∀ c : Fin (k + 1) → ℝ, ∑ a, c a ^ 2 = 1 →
    S.IsState (∑ a, c a • ψ a) ∧ S.energy (∑ a, c a • ψ a) ≤ E}

noncomputable def mean {N : ℕ} (f ψ : (Fin N → Space) → ℝ) : ℝ :=
  ∫ x, f x * ψ x ^ 2

/-- The value of `A` in the ground state, or its least value if there are several: the lower limit of
`A ψ` as the energy of `ψ` tends to the lowest. -/
noncomputable def Particles.groundValue {N : ℕ} (S : Particles N) (A : ((Fin N → Space) → ℝ) → ℝ) : ℝ :=
  sSup {a | ∃ ε > 0, ∀ ψ, S.IsState ψ → S.energy ψ ≤ S.groundEnergy + ε → a ≤ A ψ}

/-- Applying `g` to all the positions at once multiplies `ψ` by `s`. -/
def HasSign {N : ℕ} (g : Space → Space) (s : ℝ) (ψ : (Fin N → Space) → ℝ) : Prop :=
  ∀ x, ψ (g ∘ x) = s * ψ x

noncomputable def nuclei : List (ℝ × Space) :=
  [(1, !₂[-0.635, 0.263, -1.533]), (1, !₂[-1.533, -0.635, 0.263]), (1, !₂[0.263, -1.533, -0.635]),
   (1, !₂[0.635, 1.533, -0.263]), (1, !₂[-0.263, 0.635, 1.533]), (1, !₂[1.533, -0.263, 0.635])]

noncomputable def states : Particles 4 :=
  (molecule 4 4 nuclei).restrict fun ψ =>
    HasSign (fun r => !₂[-r 0, -r 2, -r 1]) (-1) ψ

noncomputable def quantity : ℝ :=
  states.groundEnergy

def Claim (bound : ℝ) : Prop :=
  bound ≤ quantity
```

## Numerical facts

These assertions were checked in ball arithmetic. The proof assumes them, as the proposition `Facts` about exact real numbers, with their definitions in the namespace `Numerics`. A body of `...` stands for an array in the certificate.

```python
bits = 64
def nb() -> Nat: ...
def kk(i: Nat, d: Nat) -> Nat: ...
def ix(a: Nat, b: Nat, c: Nat) -> Nat: ...
def pa(i: Nat) -> Nat: ...
def ff(a: Nat, i: Nat) -> Real: ...
def dd(a: Nat) -> Real: ...
def ng() -> Nat: ...
def no() -> Nat: ...
def nt() -> Nat: ...
def ga(i: Nat) -> Real: ...
def gp(i: Nat, d: Nat) -> Real: ...
def oc(a: Nat, i: Nat) -> Real: ...
def tc(t: Nat) -> Real: ...
def tt(t: Nat, i: Nat) -> Nat: ...
def ts(i: Nat, j: Nat, t: Nat) -> Nat: ...
def gr(i: Nat) -> Nat: ...
def os(a: Nat) -> Real: ...
def v3(d: Nat, x: Real, y: Real, z: Real) -> Real:
    return x if d == 0 else y if d == 1 else z
@table(6, 3)
def nu(a: Nat, d: Nat) -> Real:
    return v3(d,-0.635,0.263,-1.533) if a == 0 else v3(d,-1.533,-0.635,0.263) if a == 1 else v3(d,0.263,-1.533,-0.635) if a == 2 else v3(d,0.635,1.533,-0.263) if a == 3 else v3(d,-0.263,0.635,1.533) if a == 4 else v3(d,1.533,-0.263,0.635)
@table(ng(), ng())
def pe(i: Nat, j: Nat) -> Real:
    return ga(i)+ga(j)
@table(ng(), ng(), 3)
def pc(i: Nat, j: Nat, d: Nat) -> Real:
    return (ga(i)*gp(i,d)+ga(j)*gp(j,d))/(ga(i)+ga(j))
@table(ng(), ng())
def gS(i: Nat, j: Nat) -> Real:
    return exp(-(ga(i)*ga(j)/pe(i,j))*sum((gp(i,d)-gp(j,d))**2 for d in range(3)))*sqrt(pi/pe(i,j))**3
@table(ng(), ng())
def gT(i: Nat, j: Nat) -> Real:
    return sum(2*ga(i)*ga(j)*gS(i,j)*(1/(2*pe(i,j))+(pc(i,j,d)-gp(i,d))*(pc(i,j,d)-gp(j,d))) for d in range(3))
def bo(q: Real, r: Real) -> Real:
    return 2*sqrt(q)/sqrt(pi)*boys(0,q*r)
@table(ng(), ng())
def gH(i: Nat, j: Nat) -> Real:
    return gT(i,j)-sum(gS(i,j)*bo(pe(i,j),sum((pc(i,j,d)-nu(a,d))**2 for d in range(3))) for a in range(6))
@table(ng(), ng(), ng(), ng())
def gW(i: Nat, j: Nat, k: Nat, l: Nat) -> Real:
    return gS(i,j)*gS(k,l)*bo(pe(i,j)*pe(k,l)/(pe(i,j)+pe(k,l)),sum((pc(i,j,d)-pc(k,l,d))**2 for d in range(3)))
@table(no(), no())
def oS(a: Nat, b: Nat) -> Real:
    return sum(oc(a,i)*sum(oc(b,j)*gS(i,j) for j in range(ng())) for i in range(ng()))
@table(no(), no())
def oH(a: Nat, b: Nat) -> Real:
    return sum(oc(a,i)*sum(oc(b,j)*gH(i,j) for j in range(ng())) for i in range(ng()))
@table(ng(), ng(), ng(), no())
def w1(i: Nat, j: Nat, k: Nat, d: Nat) -> Real:
    return sum(oc(d,l)*gW(i,j,k,l) for l in range(ng()))
@table(ng(), ng(), no(), no())
def w2(i: Nat, j: Nat, c: Nat, d: Nat) -> Real:
    return sum(oc(c,k)*w1(i,j,k,d) for k in range(ng()))
@table(ng(), no(), no(), no())
def w3(i: Nat, b: Nat, c: Nat, d: Nat) -> Real:
    return sum(oc(b,j)*w2(i,j,c,d) for j in range(ng()))
@table(no(), no(), no(), no())
def oW(a: Nat, b: Nat, c: Nat, d: Nat) -> Real:
    return sum(oc(a,i)*w3(i,b,c,d) for i in range(ng()))
def eS(t: Nat, u: Nat, i: Nat) -> Real:
    return oS(tt(t,i),tt(u,i))
def eH(t: Nat, u: Nat) -> Real:
    return sum(oH(tt(t,i),tt(u,i))*prod(1 if k == i else eS(t,u,k) for k in range(4))+sum(oW(tt(t,i),tt(u,i),tt(t,j),tt(u,j))*prod(1 if k == i or k == j else eS(t,u,k) for k in range(4)) if j < i else 0 for j in range(4)) for i in range(4))
NN = sum(tc(t)*sum(tc(u)*prod(eS(t,u,i) for i in range(4)) for u in range(nt())) for t in range(nt()))
EE = sum(tc(t)*sum(tc(u)*eH(t,u) for u in range(nt())) for t in range(nt()))
EN = sum(sum(1/sqrt(sum((nu(a,d)-nu(b,d))**2 for d in range(3))) if a < b else 0 for b in range(6)) for a in range(6))
CC = sum(sum(exp(-0.043*sum((1.21*nu(a,d)-1.21*nu(b,d))**2 for d in range(3))) for b in range(6)) for a in range(6))
assert all(0 < ga(i) for i in range(ng()))
assert all(gr(i) < ng() and gr(gr(i)) == i and ga(gr(i)) == ga(i) and gp(gr(i),0) == -gp(i,0) and gp(gr(i),1) == -gp(i,2) and gp(gr(i),2) == -gp(i,1) and all(oc(a,gr(i)) == os(a)*oc(a,i) for a in range(no())) for i in range(ng()))
assert all(prod(os(tt(t,i)) for i in range(4)) == -1 and all(tt(t,i) < no() for i in range(4)) for t in range(nt()))
assert all(i == j or all(ts(i,j,t) < nt() and ts(i,j,ts(i,j,t)) == t and tc(ts(i,j,t)) == -tc(t) and all(tt(ts(i,j,t),k) == tt(t, j if k == i else i if k == j else k) for k in range(4)) for t in range(nt())) for i in range(4) for j in range(4))
lam = dd(4)
def rho(r: Real) -> Real:
    return 16*min(1.64,1/(16*r)+exp(-0.7*(16*r)**2))
def ub(x: Real, y: Real, z: Real, e: Real) -> Real:
    return sum(rho(max(0.01,sqrt((x-nu(a,0))**2+(y-nu(a,1))**2+(z-nu(a,2))**2)-e))-0.316365*exp(-0.043*(sqrt((x-1.21*nu(a,0))**2+(y-1.21*nu(a,1))**2+(z-1.21*nu(a,2))**2)+e)**2) for a in range(6))-lam
def xd(i: Nat) -> Real: ...
def xb(i: Nat) -> Real:
    return 4.2*xd(i)
def vv(a: Nat, i: Nat) -> Real: ...
def rr(a: Nat, i: Nat) -> Real: ...
@table(680)
def mid(i: Nat) -> Real:
    return (xb(i)+xb(i+1))/2
@table(680)
def hw(i: Nat) -> Real:
    return ((xb(i+1)-xb(i))/2)**2
def mo(i: Nat) -> Real:
    return (real(i)+0.5)*0.1-12
def dlo(a: Nat, d: Nat, i: Nat) -> Nat: ...
def dhi(a: Nat, d: Nat, i: Nat) -> Nat: ...
@table(3300000)
def RTab(n: Nat) -> Real:
    return rho(max(0.01,sqrt(real(n)/30000)))
@table(120000)
def GTab(n: Nat) -> Real:
    return 0.316365*exp(-0.043*(real(n)/1000))
def UU(i: Nat, j: Nat, k: Nat) -> Real:
    return sum(RTab(dlo(a,0,i)+dlo(a,1,j)+dlo(a,2,k))-GTab(dhi(a,0,i)+dhi(a,1,j)+dhi(a,2,k)) for a in range(6))-lam
@table(680,680,680)
def WT(i: Nat, j: Nat, k: Nat) -> Real:
    return 1/(37-UU(i,j,k))
def om(k: Nat) -> Real:
    return real(k)*pi/8.4
@table(48,680)
def II(k: Nat, i: Nat) -> Real:
    return xb(i+1)-xb(i) if k == 0 else (sin(om(k)*(xb(i+1)+4.2))-sin(om(k)*(xb(i)+4.2)))/om(k)
@table(680,680,48)
def m1(i: Nat, j: Nat, c: Nat) -> Real:
    return sum(II(c,k)*WT(i,j,k) for k in range(680))
@table(680,48,48)
def m2(i: Nat, b: Nat, c: Nat) -> Real:
    return sum(II(b,j)*m1(i,j,c) for j in range(680))
@table(48,48,48)
def m3(a: Nat, b: Nat, c: Nat) -> Real:
    return sum(II(a,i)*m2(i,b,c) for i in range(680))
@table(48)
def nc(k: Nat) -> Real:
    return sqrt(1/8.4 if k == 0 else 2/8.4)
def pm(s: Nat, k: Nat, l: Nat) -> Nat:
    return k+l if s == 0 else (k-l)+(l-k)
def MW(i: Nat, j: Nat) -> Real:
    return prod(nc(kk(i,d))*nc(kk(j,d))/2 for d in range(3))*sum(m3(pm(a,kk(i,0),kk(j,0)),pm(b,kk(i,1),kk(j,1)),pm(c,kk(i,2),kk(j,2))) for a in range(2) for b in range(2) for c in range(2))
def tk(a: Nat, b: Nat, c: Nat) -> Real:
    return 0.484*(om(a)**2+om(b)**2+om(c)**2)
assert 0 < NN and show(EE/NN+EN) < -1.329266 #U
assert -2.196512 <= show(EN-0.483*(2+0.655**2/2*CC)-4*lam-dd(0)-dd(1)-dd(2)) #L
assert 0.6 <= lam and 0 <= dd(3) and dd(3) <= dd(2) and dd(3) <= dd(1) and dd(3) <= dd(0)
assert all(sum(ff(a,i)*ff(b,i) for i in range(nb())) == (real(1) if a == b else real(0)) for a in range(4) for b in range(4))
assert all(pa(i) < nb() and pa(pa(i)) == i and kk(pa(i),0) == kk(i,0) and kk(pa(i),1) == kk(i,2) and kk(pa(i),2) == kk(i,1) and all(ff(a,pa(i))*(-1)**(kk(i,0)+kk(i,1)+kk(i,2)) == (-1)**a*ff(a,i) for a in range(4)) for i in range(nb()))
assert all(ix(kk(i,0),kk(i,1),kk(i,2)) == i for i in range(nb()))
assert all(37 <= tk(a,b,c) or (ix(a,b,c) < nb() and kk(ix(a,b,c),0) == a and kk(ix(a,b,c),1) == b and kk(ix(a,b,c),2) == c) for a in range(25) for b in range(25) for c in range(25))
assert all(0 < WT(i,j,k) for i in range(680) for j in range(680) for k in range(680))
assert all((78 <= i and i < 162 and 78 <= j and j < 162 and 78 <= k and k < 162) or ub(mo(i),mo(j),mo(k),0.0867) <= 0 for i in range(240) for j in range(240) for k in range(240)) and all((dlo(a,d,i) == 0 or real(dlo(a,d,i))/30000 <= max(0,max(xb(i)-nu(a,d),nu(a,d)-xb(i+1)))**2) and max(1.21*nu(a,d)-xb(i),xb(i+1)-1.21*nu(a,d))**2 <= real(dhi(a,d,i))/1000 for a in range(6) for d in range(3) for i in range(680))
@table(nb(),nb())
def MT(i: Nat, j: Nat) -> Real:
    return MW(i,j)
@table(24,nb())
def ZR(a: Nat, i: Nat) -> Real:
    return sum(rr(a,j)*MT(i,j) for j in range(nb()))
@table(24,24)
def RZ(a: Nat, b: Nat) -> Real:
    return sum(rr(a,i)*ZR(b,i) for i in range(nb()))
@table(24,nb())
def YY(a: Nat, i: Nat) -> Real:
    return 2*rr(a,i)-71.6*ZR(a,i)-sum(RZ(a,b)*vv(b,i) for b in range(24))
assert psd(nb(), lambda i, j: (tk(kk(i,0),kk(i,1),kk(i,2))+34.6 if i == j else 0)-1281.64*MT(i,j)+sum(dd(a)*ff(a,i)*ff(a,j) for a in range(4))+sum(vv(a,i)*YY(a,j) for a in range(24)))
assert xd(0) == -1 and xd(680) == 1 and all(all(xd(i) <= xd(j) for i in range(j+1)) for j in range(681))
```

The certificate's arrays, by value or by size: nb = 7370; kk: 7370 × 3; ix: 25 × 25 × 25; pa: 7370; ff: 4 × 7370; dd = [0.8638876613560957, 0.4612659788739729, 0.3506605010540347, 0.3506605010540347, 0.7255049870763816]; ng = 60; no = 36; nt = 7200; ga: 60; gp: 60 × 3; oc: 36 × 60; tc: 7200; tt: 7200 × 4; gr: 60; os: 36; ts: 4 × 4 × 7200; dlo: 6 × 3 × 680; dhi: 6 × 3 × 680; xd: 681; vv: 24 × 7370; rr: 24 × 7370.

The calls to `show` printed:

```text
[-1.329266726622628719441110 +/- 2.20e-14]
[-2.196511186812706020125147 +/- 7.75e-18]
```

## Proof

Comments that start with `-->` or `/->` are Lean's own output: what is new in the first goal and its hypotheses before the next tactic, apart from very long entries. In them, … is a subterm that hasn't changed since that goal or hypothesis was last shown.

```lean
open MeasureTheory Real Finset Numerics
noncomputable section
section SA
section
variable {X Y ι κ : Type} [MeasurableSpace X] [MeasurableSpace Y] {μ : Measure X} {ν : Measure Y} {f g : X → ℝ} {a b : ℝ}
def HI (μ : Measure X) (f : X → ℝ) (a : ℝ) : Prop := Integrable f μ ∧ ∫ x, f x ∂μ = a
lemma hi (h : Integrable f μ) : HI μ f (∫ x, f x ∂μ) := ⟨h,rfl⟩
lemma HI.cg (h : HI μ f a) (e : ∀ x, f x = g x) (k : a = b) : HI μ g b := by rwa [← funext e, ← k]
lemma HI.add (h : HI μ f a) (k : HI μ g b) : HI μ (fun x => f x+g x) (a+b) := ⟨h.1.add k.1, by rw [integral_add h.1 k.1,h.2,k.2]⟩
lemma HI.sub (h : HI μ f a) (k : HI μ g b) : HI μ (fun x => f x-g x) (a-b) := ⟨h.1.sub k.1, by rw [integral_sub h.1 k.1,h.2,k.2]⟩
lemma HI.mul (h : HI μ f a) (c : ℝ) : HI μ (fun x => c*f x) (c*a) := ⟨h.1.const_mul c, by rw [integral_const_mul,h.2]⟩
lemma HI.sum (s : Finset ι) {f : ι → X → ℝ} {a : ι → ℝ} (h : ∀ i ∈ s, HI μ (f i) (a i)) : HI μ (fun x => ∑ i ∈ s, f i x) (∑ i ∈ s, a i) := …  -- left out, as it's much like another proof
lemma HI.le (h : HI μ f a) (k : HI μ g b) (l : ∀ᵐ x ∂μ, f x ≤ g x) : a ≤ b := by rw [← h.2,← k.2]; exact integral_mono_ae h.1 k.1 l
lemma HI.comp (h : HI μ f a) {T : Y ≃ᵐ X} (m : MeasurePreserving T ν μ) : HI ν (fun y => f (T y)) a :=
  ⟨m.integrable_comp_of_integrable h.1, (m.integral_comp' f).trans h.2⟩
lemma HI.pi [SigmaFinite μ] {n} {f : Fin n → X → ℝ} {a : Fin n → ℝ} (h : ∀ i, HI μ (f i) (a i)) : HI (Measure.pi fun _ => μ) (fun x : Fin n → X => ∏ i, f i (x i)) (∏ i, a i) := …  -- left out, as it's much like another proof
lemma HI.bil (s : Finset ι) (c d : ι → ℝ) {f : ι → ι → X → ℝ} {a : ι → ι → ℝ} (h : ∀ i ∈ s, ∀ j ∈ s, HI μ (f i j) (a i j)) :
    HI μ (fun x => ∑ i ∈ s, c i * ∑ j ∈ s, d j * f i j x) (∑ i ∈ s, c i * ∑ j ∈ s, d j * a i j) :=
  HI.sum s fun i p => (HI.sum s fun j q => (h i p j q).mul _).mul _
lemma bil (s : Finset ι) (c d u v : ι → ℝ) : ∑ i ∈ s, c i * ∑ j ∈ s, d j * (u i*v j) = (∑ i ∈ s, c i*u i)*∑ i ∈ s, d i*v i := by
  rw [sum_mul]; simp only [mul_sum]; congr! 2; /-> x✝¹ : ι;  a✝¹ : x✝¹ ∈ s;  x✝ : ι;  a✝ : x✝ ∈ s  ⊢ c x✝¹ * (d x✝ * (u x✝¹ * v x✝)) = c x✝¹ * u x✝¹ * (d x✝ * v x✝) -/ ring
lemma im (h : MemLp f 2 μ) (k : MemLp g 2 μ) : Integrable (fun x => f x*g x) μ := h.integrable_mul k
lemma osum [DecidableEq ι] (s : Finset ι) (c d n : ι → ℝ) {e : ι → X → ℝ} (h : ∀ i ∈ s, ∀ j ∈ s, HI μ (fun x => e i x*e j x) (if i=j then n i else 0)) :
    HI μ (fun x => (∑ i ∈ s, c i*e i x)*∑ i ∈ s, d i*e i x) (∑ i ∈ s, c i*(d i*n i)) :=
  (HI.bil s c d h).cg (fun x => bil ..) (sum_congr rfl fun i p => by simp [p])
lemma bessel {e : ℕ → X → ℝ} (n : ℕ → ℝ) (hn : ∀ i, n i ≤ 1) (m : ∀ i, MemLp (e i) 2 μ) (h : ∀ i j, HI μ (fun x => e i x*e j x) (if i=j then n i else 0)) (hf : MemLp f 2 μ) :
    ∃ a ≤ ∫ x, f x^2 ∂μ, HasSum (fun i => (∫ x, e i x*f x ∂μ)^2) a := by
  let c i := ∫ x, e i x*f x ∂μ
  have k (s : Finset ℕ) : ∑ i ∈ s, c i^2 ≤ ∫ x, f x^2 ∂μ := by
    have A := ((HI.sum s fun i _ => (hi (im (m i) hf)).mul (c i)).mul 2).le ((osum s c c n fun i _ j _ => h i j).add (hi hf.integrable_sq)) (.of_forall fun x => by
      --> x : X  ⊢ 2 * ∑ i ∈ s, c i * (e i x * f x) ≤ (∑ i ∈ s, c i * e i x) * ∑ i ∈ s, c i * e i x + f x ^ 2
      simp only [← mul_assoc, ← sum_mul]; /-> ⊢ (2 * ∑ i ∈ s, c i * e i x) * f x ≤ (∑ i ∈ s, c i * e i x) * ∑ i ∈ s, c i * e i x + f x ^ 2 -/ nlinarith [sq_nonneg (f x-∑ i ∈ s, c i*e i x)])
    --> A : 2 * ∑ i ∈ s, c i * ∫ (x : X), e i x * f x ∂μ ≤ ∑ i ∈ s, c i * (c i * n i) + ∫ (x : X), f x ^ 2 ∂μ
    have B : ∑ i ∈ s, c i*(c i*n i) ≤ ∑ i ∈ s, c i*c i := sum_le_sum fun i _ => by nlinarith [hn i, sq_nonneg (c i)]
    change 2*∑ i ∈ s, c i*c i ≤ _ at A
    --> A : 2 * ∑ i ∈ s, c i * c i ≤ ∑ i ∈ s, c i * (c i * n i) + ∫ (x : X), f x ^ 2 ∂μ
    simp only [← sq] at A B; /-> A : 2 * ∑ x ∈ s, c x ^ 2 ≤ ∑ i ∈ s, c i * (c i * n i) + ∫ (x : X), f x ^ 2 ∂μ;  B : ∑ i ∈ s, c i * (c i * n i) ≤ ∑ x ∈ s, c x ^ 2 -/ linarith
  have S := summable_of_sum_le (fun i => sq_nonneg (c i)) k
  --> S : Summable fun i => c i ^ 2
  exact ⟨_, S.tsum_le_of_sum_le k, S.hasSum⟩
def Par (μ : Measure X) (e : ι → X → ℝ) : Prop := (∀ i, MemLp (e i) 2 μ) ∧ ∀ f : X → ℝ, MemLp f 2 μ → HasSum (fun i => (∫ x, e i x*f x ∂μ)^2) (∫ x, f x^2 ∂μ)
lemma Par.tr {e : ι → X → ℝ} (h : Par μ e) {T : Y ≃ᵐ X} (m : MeasurePreserving T ν μ) (s : κ ≃ ι) : Par ν fun k y => e (s k) (T y) := by
  refine ⟨fun k => (h.1 _).comp_measurePreserving m, fun f hf => ?_⟩
  --> f : Y → ℝ;  hf : MemLp f 2 ν
  --> ⊢ HasSum (fun i => (∫ (x : Y), (fun k y => e (s k) (T y)) i x * f x ∂ν) ^ 2) (∫ (x : Y), f x ^ 2 ∂ν)
  have := s.hasSum_iff.2 (h.2 _ (hf.comp_measurePreserving m.symm))
  --> this : HasSum ((fun i => (∫ (x : X), e i x * (f ∘ ⇑T.symm) x ∂μ) ^ 2) ∘ ⇑s) (∫ (x : X), (f ∘ ⇑T.symm) x ^ 2 ∂μ)
  simpa [← m.integral_comp', Function.comp_def] using this
variable [SigmaFinite μ] [SigmaFinite ν]
lemma Par.sl [Countable ι] {e : ι → X → ℝ} (h : Par μ e) {F : X × Y → ℝ} (m : MemLp F 2 (μ.prod ν)) :
    (∀ i, MemLp (fun y => ∫ x, e i x*F (x,y) ∂μ) 2 ν) ∧ HasSum (fun i => ∫ y, (∫ x, e i x*F (x,y) ∂μ)^2 ∂ν) (∫ z, F z^2 ∂μ.prod ν) := by
  have I := m.integrable_sq
  --> I : Integrable (fun x => F x ^ 2) (μ.prod ν)
  have A : ∀ᵐ y ∂ν, HasSum (fun i => (∫ x, e i x*F (x,y) ∂μ)^2) (∫ x, F (x,y)^2 ∂μ) := by
    filter_upwards [I.prod_left_ae, m.1.prodMk_right] with y p q
    --> y : Y;  p : Integrable (fun x => F (x, y) ^ 2) μ;  q : AEStronglyMeasurable (fun x => F (x, y)) μ
    exact h.2 _ ((memLp_two_iff_integrable_sq q).2 p)
  have M i : AEStronglyMeasurable (fun y => ∫ x, e i x*F (x,y) ∂μ) ν := ((h.1 i).1.comp_fst.mul m.1).prod_swap.integral_prod_right'
  constructor
  --> ⊢ ∀ (i : ι), MemLp (fun y => ∫ (x : X), e i x * F (x, y) ∂μ) 2 ν
  · refine fun i => (memLp_two_iff_integrable_sq (M i)).2 (I.integral_prod_right.mono' ((M i).pow 2) (A.mono fun y p => ?_))
    --> i : ι;  y : Y
    --> p : HasSum (fun i => (∫ (x : X), e i x * F (x, y) ∂μ) ^ 2) (∫ (x : X), F (x, y) ^ 2 ∂μ)
    --> ⊢ ‖(∫ (x : X), e i x * F (x, y) ∂μ) ^ 2‖ ≤ ∫ (x : X), F (x, y) ^ 2 ∂μ
    simpa using le_hasSum p i fun _ _ => sq_nonneg _
  --> ⊢ HasSum (fun i => ∫ (y : Y), (∫ (x : X), e i x * F (x, y) ∂μ) ^ 2 ∂ν) (∫ (z : X × Y), F z ^ 2 ∂μ.prod ν)
  rw [integral_prod_symm _ I]
  --> ⊢ HasSum … (∫ (y : Y), ∫ (x : X), F (x, y) ^ 2 ∂μ ∂ν)
  exact hasSum_integral_of_dominated_convergence (fun i y => (∫ x, e i x*F (x,y) ∂μ)^2) (fun i => (M i).pow 2) (by simp) (A.mono fun y p => p.summable) (I.integral_prod_right.congr (A.mono fun y p => p.tsum_eq.symm)) A
lemma l2p {g : Y → ℝ} (h : MemLp f 2 μ) (k : MemLp g 2 ν) : MemLp (fun z : X × Y => f z.1*g z.2) 2 (μ.prod ν) :=
  (memLp_two_iff_integrable_sq (h.1.comp_fst.mul k.1.comp_snd)).2 (by simpa [mul_pow] using h.integrable_sq.mul_prod k.integrable_sq)
lemma Par.row [Countable ι] {e : ι → X → ℝ} {d : κ → Y → ℝ} (h : Par μ e) (k : Par ν d) {F : X × Y → ℝ} (m : MemLp F 2 (μ.prod ν)) (i) :
    HasSum (fun j => (∫ z, e i z.1*d j z.2*F z ∂μ.prod ν)^2) (∫ y, (∫ x, e i x*F (x,y) ∂μ)^2 ∂ν) := by
  refine (k.2 _ ((h.sl m).1 i)).congr_fun fun j => ?_
  --> j : κ  ⊢ … = (∫ (x : Y), d j x * ∫ (x_1 : X), e i x_1 * F (x_1, x) ∂μ ∂ν) ^ 2
  rw [integral_prod_symm _ (im (l2p (h.1 i) (k.1 j)) m)]
  --> ⊢ (∫ (y : Y), ∫ (x : X), e i (x, y).1 * d j (x, y).2 * F (x, y) ∂μ ∂ν) ^ 2 = …
  simp only [← integral_const_mul, mul_assoc, mul_left_comm]
lemma Par.prod [Countable ι] {e : ι → X → ℝ} {d : κ → Y → ℝ} (h : Par μ e) (k : Par ν d) : Par (μ.prod ν) fun (i : ι × κ) z => e i.1 z.1*d i.2 z.2 := by
  refine ⟨fun i => l2p (h.1 _) (k.1 _), fun F m => ?_⟩
  --> F : X × Y → ℝ;  m : MemLp F 2 (μ.prod ν)
  --> ⊢ HasSum (fun i => (∫ (x : X × Y), (fun i z => e i.1 z.1 * d i.2 z.2) i x * F x ∂μ.prod ν) ^ 2) (∫ (x : X × Y), F x ^ 2 ∂μ.prod ν)
  have R := h.row k m
  --> R : ∀ (i : ι), HasSum (fun j => (∫ (z : X × Y), e i z.1 * d j z.2 * F z ∂μ.prod ν) ^ 2) (∫ (y : Y), (∫ (x : X), e i x * F (x, y) ∂μ) ^ 2 ∂ν)
  have S : Summable fun i : ι × κ => (∫ z, e i.1 z.1*d i.2 z.2*F z ∂μ.prod ν)^2 :=
    (summable_prod_of_nonneg fun _ => sq_nonneg _).2 ⟨fun i => (R i).summable, (h.sl m).2.summable.congr fun i => (R i).tsum_eq.symm⟩
  rw [(h.sl m).2.unique (S.hasSum.prod_fiberwise R)]; /-> ⊢ HasSum … (∑' (b : ι × κ), (∫ (z : X × Y), e b.1 z.1 * d b.2 z.2 * F z ∂μ.prod ν) ^ 2) -/ exact S.hasSum
lemma Par.pi [Countable ι] {n} {e : Fin n → ι → X → ℝ} (h : ∀ i, Par μ (e i)) : Par (Measure.pi fun _ => μ) fun (k : Fin n → ι) (x : Fin n → X) => ∏ i, e i (k i) (x i) := by
  induction n with
  | zero =>
    --> e : Fin 0 → ι → X → ℝ;  h : ∀ (i : Fin 0), Par μ (e i)
    rw [Measure.pi_of_empty]
    --> ⊢ Par (Measure.dirac fun a => isEmptyElim a) fun k x => ∏ i, e i (k i) (x i)
    refine ⟨fun _ => by simpa using memLp_const (1:ℝ), fun f _ => ?_⟩
    --> f : (Fin 0 → X) → ℝ;  x✝ : MemLp f 2 (Measure.dirac fun a => isEmptyElim a)
    --> ⊢ HasSum (fun i => (∫ (x : Fin 0 → X), (fun k x => ∏ i, e i (k i) (x i)) i x * f x ∂Measure.dirac fun a => isEmptyElim a) ^ 2) (∫ (x : Fin 0 → X), f x ^ 2 ∂Measure.dirac fun a => isEmptyElim a)
    convert hasSum_fintype (β := Fin 0 → ι) (α := ℝ) _ using 1
    --> ⊢ … = ∑ b, (∫ (x : Fin 0 → X), (fun k x => ∏ i, e i (k i) (x i)) b x * f x ∂Measure.dirac fun a => isEmptyElim a) ^ 2
    all_goals first | infer_instance | simp [integral_unique]
  | succ n ih =>
    --> ih : ∀ {e : Fin n → ι → X → ℝ}, (∀ (i : Fin n), Par μ (e i)) → Par (Measure.pi fun x => μ) fun k x => ∏ i, e i (k i) (x i)
    --> e : Fin (n + 1) → ι → X → ℝ;  h : ∀ (i : Fin (n + 1)), Par μ (e i)
    simp only [Fin.prod_univ_succ]
    --> ⊢ Par (Measure.pi fun x => μ) fun k x => e 0 (k 0) (x 0) * ∏ i, e i.succ (k i.succ) (x i.succ)
    exact ((h 0).prod (ih fun i => h i.succ)).tr (measurePreserving_piFinSuccAbove (fun _ => μ) 0) (Fin.consEquiv fun _ => ι).symm
abbrev ins {n} (i : Fin (n+1)) (x : X) (y : Fin n → X) : Fin (n+1) → X := Fin.insertNth (α := fun _ => X) i x y
lemma insI {n} (i : Fin (n+1)) (F : (Fin (n+1) → X) → ℝ) : ∫ z, F z ∂(Measure.pi fun _ => μ) = ∫ z, F (ins i z.1 z.2) ∂μ.prod (Measure.pi fun _ => μ) :=
  ((measurePreserving_piFinSuccAbove (fun _ => μ) i).symm.integral_comp' F).symm
lemma HI.sl {n} (i : Fin (n+1)) {F : (Fin (n+1) → X) → ℝ} (h : HI (Measure.pi fun _ => μ) F a) : HI (Measure.pi fun _ => μ) (fun y => ∫ x, F (ins i x y) ∂μ) a := by
  have k := h.comp (measurePreserving_piFinSuccAbove (fun _ => μ) i).symm
  --> k : HI (μ.prod (Measure.pi fun j => μ)) (fun y => F ((MeasurableEquiv.piFinSuccAbove (fun x => X) i).symm y)) a
  exact ⟨k.1.integral_prod_right, (integral_prod_symm _ k.1).symm.trans k.2⟩
lemma Par.occ [Countable ι] [DecidableEq ι] {e : ι → X → ℝ} (h : Par μ e) {F : (Fin 4 → X) → ℝ} (m : MemLp F 2 (Measure.pi fun _ => μ)) (i : Fin 4) (a : ι) :
    ∃ v, HI (Measure.pi fun _ => μ) (fun y => (∫ x, e a x*F (ins i x y) ∂μ)^2) v ∧
    HasSum (fun k : Fin 4 → ι => (if k i=a then 1 else 0)*(∫ z, (∏ j, e (k j) (z j))*F z ∂Measure.pi fun _ => μ)^2) v := by
  have M : MemLp (fun z : X × (Fin 3 → X) => F (ins i z.1 z.2)) 2 _ := m.comp_measurePreserving (measurePreserving_piFinSuccAbove (fun _ => μ) i).symm
  --> M : MemLp (fun z => F (ins i z.1 z.2)) 2 (μ.prod (Measure.pi fun j => μ))
  refine ⟨_, hi ((h.sl M).1 a).integrable_sq, ?_⟩
  --> ⊢ HasSum … (∫ (x : Fin 3 → X), (∫ (x_1 : X), e a x_1 * F (ins i x_1 x) ∂μ) ^ 2 ∂Measure.pi fun x => μ)
  rw [← (Fin.insertNth_right_injective (α := fun _ => ι) (p := i) a).hasSum_iff]
  --> ⊢ HasSum (… ∘ i.insertNth a) …
  · refine (h.row (Par.pi fun _ => h) M a).congr_fun fun k => ?_
    --> k : Fin 3 → ι
    --> ⊢ … k = (∫ (z : X × (Fin 3 → X)), (e a z.1 * ∏ i, e (k i) (z.2 i)) * F (ins i z.1 z.2) ∂μ.prod (Measure.pi fun x => μ)) ^ 2
    simp only [Function.comp]; rw [insI i]
    --> ⊢ (if i.insertNth a k i = a then 1 else 0) * (∫ (z : X × (Fin 3 → X)), (∏ j, e (i.insertNth a k j) (ins i z.1 z.2 j)) * F (ins i z.1 z.2) ∂μ.prod (Measure.pi fun x => μ)) ^ 2 = …
    simp [Fin.prod_univ_succAbove _ i]
  --> ⊢ ∀ x ∉ Set.range (i.insertNth a), (if x i = a then 1 else 0) * (∫ (z : Fin 4 → X), (∏ j, e (x j) (z j)) * F z ∂Measure.pi fun x => μ) ^ 2 = 0
  · intro k p
    --> k : Fin (3 + 1) → ι;  p : k ∉ Set.range (i.insertNth a)
    --> ⊢ (if k i = a then 1 else 0) * (∫ (z : Fin 4 → X), (∏ j, e (k j) (z j)) * F z ∂Measure.pi fun x => μ) ^ 2 = 0
    rw [if_neg, zero_mul]; rintro rfl; /-> p : k ∉ Set.range (i.insertNth (k i))  ⊢ False -/ exact p ⟨i.removeNth k, by simp⟩
lemma invsum (n : ℕ) (p : ℕ → ℕ) (h : ∀ i<n, p i<n ∧ p (p i)=i) {f g : ℕ → ℝ} (k : ∀ i<n, f (p i)=g i) : ∑ i ∈ range n, f i = ∑ i ∈ range n, g i := by
  symm; /-> ⊢ ∑ i ∈ range n, g i = ∑ i ∈ range n, f i -/ apply sum_nbij' p p <;> simp <;> grind
end
lemma extb (f : Fin 4 → Space → ℝ) (m : ∀ a, MemLp (f a) 2) (o : ∀ a b, ∫ x, f a x*f b x = if a=b then 1 else 0) :
    ∃ (ι : Type) (_ : Countable ι) (e : ι → Space → ℝ) (j : Fin 4 → ι), Par volume e ∧ j.Injective ∧ ∀ a, e (j a)=f a := by
  have ip (u v : Lp ℝ 2 (volume : Measure Space)) (p q : Space → ℝ) (h : u =ᵐ[volume] p) (k : v =ᵐ[volume] q) : inner ℝ u v = ∫ x, p x*q x := by
    rw [L2.inner_def]; apply integral_congr_ae; filter_upwards [h,k] with x a b; /-> x : Space;  a : ↑↑u x = p x;  b : ↑↑v x = q x  ⊢ inner ℝ (↑↑u x) (↑↑v x) = p x * q x -/ simp [a,b,mul_comm]
  have O : Orthonormal ℝ fun a => (m a).toLp := orthonormal_iff_ite.2 fun a b => (ip _ _ _ _ (m a).coeFn_toLp (m b).coeFn_toLp).trans (o a b)
  obtain ⟨w,B,s,hB⟩ := O.toSubtypeRange.exists_hilbertBasis_extension
  --> w : Set ↥(Lp ℝ 2 volume);  B : HilbertBasis ↑w ℝ ↥(Lp ℝ 2 volume)
  --> s : (Set.range fun a => MemLp.toLp (f a) ⋯) ⊆ w;  hB : ⇑B = Subtype.val
  let j (a) : w := ⟨_, s ⟨a,rfl⟩⟩
  have J : j.Injective := fun a b h => O.linearIndependent.injective (congrArg Subtype.val h)
  have : Fact ((2:ENNReal) ≠ ⊤) := ⟨by simp⟩
  have C : Countable w := by
    refine Pairwise.countable_of_isOpen_disjoint (s := fun i => Metric.ball (B i) (1/2)) (fun a b h => Metric.ball_disjoint_ball ?_) (fun _ => Metric.isOpen_ball) (fun _ => by simp)
    --> a b : ↑w;  h : a ≠ b  ⊢ 1 / 2 + 1 / 2 ≤ dist (B a) (B b)
    have := norm_sub_sq_real (B a) (B b)
    --> this : ‖B a - B b‖ ^ 2 = ‖B a‖ ^ 2 - 2 * inner ℝ (B a) (B b) + ‖B b‖ ^ 2
    rw [B.orthonormal.1,B.orthonormal.1,B.orthonormal.2 h] at this
    --> this : ‖B a - B b‖ ^ 2 = 1 ^ 2 - 2 * 0 + 1 ^ 2
    rw [dist_eq_norm]; /-> ⊢ 1 / 2 + 1 / 2 ≤ ‖B a - B b‖ -/ nlinarith [norm_nonneg (B a-B b)]
  let e := Function.extend j f fun i => ⇑(B i)
  have E i : B i =ᵐ[volume] e i := by
    by_cases h : ∃ a, j a=i
    --> h : ∃ a, j a = i
    · obtain ⟨a,rfl⟩ := h; simp only [e,J.extend_apply,hB]; /-> a : Fin 4  ⊢ ↑↑↑(j a) =ᵐ[volume] f a -/ exact (m a).coeFn_toLp
    --> h : ¬∃ a, j a = i
    · simp only [e,Function.extend_apply' _ _ _ h]; /-> ⊢ ↑↑(B i) =ᵐ[volume] ↑↑(B i) -/ rfl
  refine ⟨w,C,e,j,⟨fun i => (Lp.memLp _).ae_eq (E i), fun g k => ?_⟩,J,fun a => J.extend_apply ..⟩
  --> g : Space → ℝ;  k : MemLp g 2 volume
  --> ⊢ HasSum (fun i => (∫ (x : Space), e i x * g x) ^ 2) (∫ (x : Space), g x ^ 2)
  have := B.hasSum_inner_mul_inner k.toLp k.toLp
  --> this : HasSum (fun i => inner ℝ (MemLp.toLp g k) (B i) * inner ℝ (B i) (MemLp.toLp g k)) (inner ℝ (MemLp.toLp g k) (MemLp.toLp g k))
  rw [ip _ _ _ _ k.coeFn_toLp k.coeFn_toLp] at this
  --> this : HasSum (fun i => inner ℝ (MemLp.toLp g k) (B i) * inner ℝ (B i) (MemLp.toLp g k)) (∫ (x : Space), g x * g x)
  simp only [sq]; refine this.congr_fun fun i => ?_
  --> i : ↑w
  --> ⊢ (∫ (x : Space), e i x * g x) * ∫ (x : Space), e i x * g x = inner ℝ (MemLp.toLp g k) (B i) * inner ℝ (B i) (MemLp.toLp g k)
  rw [real_inner_comm (B i), ip _ _ _ _ (E i) k.coeFn_toLp]
def rot (r : Space) : Space := !₂[-r 0,-r 2,-r 1]
lemma nsq (x : Space) : ‖x‖^2 = ∑ i, x i^2 := by simp [EuclideanSpace.norm_sq_eq]
lemma rot2 (x) : rot (rot x)=x := by ext i; /-> i : Fin 3  ⊢ (rot (rot x)).ofLp i = x.ofLp i -/ fin_cases i <;> simp [rot]
lemma rotn (x) : ‖rot x‖=‖x‖ := by simp [EuclideanSpace.norm_eq,rot,Fin.sum_univ_three,add_right_comm]
def rotL : Space ≃ₗᵢ[ℝ] Space where
  toFun := rot
  invFun := rot
  left_inv := rot2
  right_inv := rot2
  map_add' x y := by ext i; /-> i : Fin 3  ⊢ (rot (x + y)).ofLp i = (rot x + rot y).ofLp i -/ fin_cases i <;> simp [rot,add_comm]
  map_smul' x y := by ext i; /-> i : Fin 3  ⊢ (rot (x • y)).ofLp i = ((RingHom.id ℝ) x • rot y).ofLp i -/ fin_cases i <;> simp [rot]
  norm_map' := rotn
abbrev Cf := Fin 4 → Space
lemma fermi (f : Fin 4 → Space → ℝ) (m : ∀ a, MemLp (f a) 2) (o : ∀ a b, ∫ x, f a x*f b x = if a=b then 1 else 0)
    (p : ∀ a x, f a (rot x)=(-1)^a.1*f a x) (d : Fin 4 → ℝ) (d0 : 0 ≤ d 3) (d1 : ∀ a, d 3 ≤ d a) {F : Cf → ℝ} (M : MemLp F 2) (P : Pauli 4 F) (S : HasSign rot (-1) F) :
    ∃ v ≤ (d 0+d 1+d 2)*∫ x, F x^2, HI volume (fun y => ∑ i : Fin 4, ∑ a, d a*(∫ x, f a x*F (ins i x y))^2) v := by
  classical
  obtain ⟨ι,_,e,j,h,J,E⟩ := extb f m o
  --> ι : Type;  w✝ : Countable ι;  e : ι → Space → ℝ;  j : Fin 4 → ι;  h : Par volume e
  --> J : Function.Injective j;  E : ∀ (a : Fin 4), e (j a) = f a
  choose v A B using fun i a => h.occ M i (j a)
  --> v : Fin 4 → Fin 4 → ℝ
  --> A : ∀ (i a : Fin 4), HI (Measure.pi fun x => volume) (fun y => (∫ (x : Space), e (j a) x * F (ins i x y)) ^ 2) (v i a)
  --> B : ∀ (i a : Fin 4), HasSum (fun k => (if k i = j a then 1 else 0) * (∫ (z : Fin 4 → Space), (∏ j, e (k j) (z j)) * F z ∂Measure.pi fun x => volume) ^ 2) (v i a)
  simp only [E] at A
  --> A : ∀ (i a : Fin 4), HI (Measure.pi fun x => volume) (fun y => (∫ (x : Space), f a x * F (ins i x y)) ^ 2) (v i a)
  refine ⟨_, ?_, HI.sum _ fun i _ => HI.sum _ fun a _ => (A i a).mul (d a)⟩
  --> ⊢ ∑ i, ∑ i_1, d i_1 * v i i_1 ≤ (d 0 + d 1 + d 2) * ∫ (x : Cf), F x ^ 2
  refine hasSum_le (fun k => ?_) (hasSum_sum fun i _ => hasSum_sum fun a _ => (B i a).mul_left (d a)) (((Par.pi fun _ => h).2 F M).mul_left _)
  --> k : Fin 4 → ι
  --> ⊢ ∑ i, ∑ i_1, d i_1 * ((if k i = j i_1 then 1 else 0) * (∫ (z : Fin 4 → Space), (∏ j, e (k j) (z j)) * F z ∂Measure.pi fun x => volume) ^ 2) ≤ (d 0 + d 1 + d 2) * (∫ (x : Fin 4 → Space), (fun k x => ∏ i, e (k i) (x i)) k x * F x ∂Measure.pi fun x => volume) ^ 2
  simp only [← mul_assoc,← sum_mul]
  --> ⊢ (∑ i, ∑ i_1, d i_1 * if k i = j i_1 then 1 else 0) * … ≤ (d 0 + d 1 + d 2) * (∫ (z : Fin 4 → Space), (∏ j, e (k j) (z j)) * F z ∂Measure.pi fun x => volume) ^ 2
  set c := ∫ z, (∏ j, e (k j) (z j))*F z ∂Measure.pi fun _ => volume
  --> ⊢ (∑ i, ∑ i_1, d i_1 * if k i = j i_1 then 1 else 0) * c ^ 2 ≤ (d 0 + d 1 + d 2) * c ^ 2
  by_cases c0 : c=0
  --> c0 : c = 0
  · simp [c0]
  --> c0 : ¬c = 0
  refine mul_le_mul_of_nonneg_right ?_ (sq_nonneg _)
  --> ⊢ (∑ i, ∑ i_1, d i_1 * if k i = j i_1 then 1 else 0) ≤ d 0 + d 1 + d 2
  have Z (T : Cf ≃ᵐ Cf) (t : MeasurePreserving T) (u : ∀ z, ∏ j, e (k j) (T z j) = ∏ j, e (k j) (z j)) (w : ∀ z, F (T z) = -F z) : False := by
    have := t.integral_comp' fun z => (∏ j, e (k j) (z j))*F z
    --> this : ∫ (x : Cf), (∏ j, e (k j) (T x j)) * F (T x) ∂volume = ∫ (y : Cf), (∏ j, e (k j) (y j)) * F y ∂volume
    simp only [u,w,mul_neg,integral_neg] at this
    --> this : -∫ (a : Cf), (∏ j, e (k j) (a j)) * F a ∂volume = ∫ (y : Cf), (∏ j, e (k j) (y j)) * F y ∂volume
    change -c=c at this
    exact c0 (by linarith)
  have K : k.Injective := by
    intro a b q; by_contra n
    --> a b : Fin 4;  q : k a = k b;  n : ¬a = b  ⊢ False
    refine Z _ (volume_measurePreserving_piCongrLeft (fun _ : Fin 4 => Space) (Equiv.swap a b)).symm (fun z => ?_) (P a b n (by simp))
    --> z : Cf
    --> ⊢ ∏ j, e (k j) ((MeasurableEquiv.piCongrLeft (fun x => Space) (Equiv.swap a b)).symm z j) = ∏ j, e (k j) (z j)
    refine Fintype.prod_equiv (Equiv.swap a b) _ _ fun i => ?_
    --> i : Fin 4  ⊢ e (k i) (… z i) = e (k ((Equiv.swap a b) i)) (z ((Equiv.swap a b) i))
    rw [Equiv.apply_swap_eq_self q]; /-> ⊢ … = e (k i) (z ((Equiv.swap a b) i)) -/ rfl
  obtain ⟨a,ha⟩ : ∃ a, ∀ i, k i ≠ j a := by
    by_contra! n; choose s q using n
    --> s : Fin 4 → Fin 4;  q : ∀ (a : Fin 4), k (s a) = j a  ⊢ False
    have b : s.Bijective := Finite.injective_iff_bijective.1 fun a b r => J (by rw [← q,r,q])
    refine Z (MeasurableEquiv.piCongrRight fun _ => rotL.toMeasurableEquiv) (volume_preserving_pi fun _ => rotL.measurePreserving) (fun z => ?_) (fun z => (S z).trans (by ring))
    --> z : Cf
    --> ⊢ ∏ j, e (k j) ((MeasurableEquiv.piCongrRight fun x => rotL.toMeasurableEquiv) z j) = ∏ j, e (k j) (z j)
    change ∏ j, e (k j) (rot (z j)) = _
    --> ⊢ ∏ j, e (k j) (rot (z j)) = ∏ j, e (k j) (z j)
    rw [← b.prod_comp, ← b.prod_comp (fun j => e (k j) (z j))]
    --> ⊢ ∏ i, e (k (s i)) (rot (z (s i))) = ∏ i, e (k (s i)) (z (s i))
    norm_num [q,E,p,Fin.prod_univ_four]
  rw [sum_comm]
  --> ⊢ (∑ y, ∑ x, d y * if k x = j y then 1 else 0) ≤ d 0 + d 1 + d 2
  calc _ ≤ ∑ b, (d b-if b=a then d a else 0) := sum_le_sum fun b _ => by
        --> b : Fin 4;  x✝ : b ∈ univ  ⊢ (∑ x, d b * if k x = j b then 1 else 0) ≤ d b - if b = a then d a else 0
        by_cases q : b=a
        --> q : b = a
        · simp [q,ha]
        --> q : ¬b = a
        by_cases r : ∃ i, k i=j b
        --> r : ∃ i, k i = j b
        · obtain ⟨i,r⟩ := r; /-> i : Fin 4;  r : k i = j b -/ simp [← r,K.eq_iff,q]
        --> r : ¬∃ i, k i = j b
        · simp [not_exists.1 r,q,d0.trans (d1 b)]
    _ ≤ _ := by rw [sum_sub_distrib,sum_ite_eq']; /-> ⊢ (∑ x, d x - if a ∈ univ then d a else 0) ≤ d 0 + d 1 + d 2 -/ simp [Fin.sum_univ_four,d1]

end SA
section SB
abbrev mu : Measure ℝ := volume.restrict (Set.Ico (-4.2) 4.2)
def cs (k : ℕ) (x : ℝ) := cos (om k*(x+4.2))
def co (k : ℕ) (x : ℝ) := nc k*cs k x
def si (k : ℕ) (x : ℝ) := nc k*sin (om k*(x+4.2))
lemma omE (k) : om k = k*π/8.4 := by norm_num [om]
lemma ncE (k) : nc k^2 = if k=0 then 1/8.4 else 2/8.4 := by
  unfold nc; /-> ⊢ √(if k = 0 then 1 / 8.4 else 2 / 8.4) ^ 2 = if k = 0 then 1 / 8.4 else 2 / 8.4 -/ rw [sq_sqrt] <;> split_ifs <;> norm_num
@[fun_prop] lemma csC (k) : Continuous (cs k) := by unfold cs; /-> ⊢ Continuous fun x => cos (om k * (x + 4.2)) -/ fun_prop
@[fun_prop] lemma coC (k) : Continuous (co k) := by unfold co; /-> ⊢ Continuous fun x => nc k * cs k x -/ fun_prop
@[fun_prop] lemma siC (k) : Continuous (si k) := by unfold si; /-> ⊢ Continuous fun x => nc k * sin (om k * (x + 4.2)) -/ fun_prop
lemma icoI {a b : ℝ} (h : a ≤ b) {f : ℝ → ℝ} (c : Continuous f) : HI (volume.restrict (Set.Ico a b)) f (∫ x in a..b, f x) :=
  ⟨c.integrableOn_Icc.mono_set Set.Ico_subset_Icc_self, by rw [intervalIntegral.integral_of_le h,integral_Ico_eq_integral_Ioc]⟩
lemma ftc {a b : ℝ} (h : a ≤ b) {f F : ℝ → ℝ} (d : ∀ x, HasDerivAt F (f x) x) (c : Continuous f) : HI (volume.restrict (Set.Ico a b)) f (F b-F a) :=
  (icoI h c).cg (fun _ => rfl) (intervalIntegral.integral_eq_sub_of_hasDerivAt (fun x _ => d x) (c.intervalIntegrable _ _))
lemma mu2 {f : ℝ → ℝ} (c : Continuous f) : MemLp f 2 mu := (memLp_two_iff_integrable_sq c.aestronglyMeasurable).2 (icoI (by norm_num) (c.pow 2)).1
lemma linD (k x) : HasDerivAt (fun x : ℝ => om k*(x+4.2)) (om k) x := by simpa using ((hasDerivAt_id x).add_const 4.2).const_mul (om k)
lemma csI {a b : ℝ} (h : a ≤ b) (k) : HI (volume.restrict (Set.Ico a b)) (cs k) (if k=0 then b-a else (sin (om k*(b+4.2))-sin (om k*(a+4.2)))/om k) := by
  split_ifs with z
  --> z : k = 0  ⊢ HI (volume.restrict (Set.Ico a b)) (cs k) (b - a)
  · exact (icoI h (csC k)).cg (fun _ => rfl) (by simp [z,cs,omE])
  --> z : ¬k = 0
  --> ⊢ HI (volume.restrict (Set.Ico a b)) (cs k) ((sin (om k * (b + 4.2)) - sin (om k * (a + 4.2))) / om k)
  have : om k ≠ 0 := by rw [omE]; /-> ⊢ ↑k * π / 8.4 ≠ 0 -/ positivity
  exact (ftc h (fun x => (linD k x).sin.div_const (om k)) (by fun_prop)).cg (fun x => by simp [cs,this]) (by ring)
lemma omL (k) : om k*(4.2+4.2)=k*π := by rw [omE]; /-> ⊢ ↑k * π / 8.4 * (4.2 + 4.2) = ↑k * π -/ ring
lemma csJ (k) : HI mu (cs k) (if k=0 then 8.4 else 0) := (csI (by norm_num) k).cg (fun _ => rfl) (by rw [omL]; /-> ⊢ (if k = 0 then 4.2 - -4.2 else (sin (↑k * π) - sin (om k * (-4.2 + 4.2))) / om k) = if k = 0 then 8.4 else 0 -/ norm_num)
lemma pm0 (k l x) : cs (pm 0 k l) x = cos (om k*(x+4.2)+om l*(x+4.2)) := by simp [cs,pm,omE]; congr 1; /-> ⊢ (↑k + ↑l) * π / 8.4 * (x + 4.2) = ↑k * π / 8.4 * (x + 4.2) + ↑l * π / 8.4 * (x + 4.2) -/ ring
lemma pm1 (k l x) : cs (pm 1 k l) x = cos (om k*(x+4.2)-om l*(x+4.2)) := by
  rcases le_total k l with h|h <;> simp [cs,pm,omE,h]
  --> h : k ≤ l
  --> ⊢ cos ((↑l - ↑k) * π / 8.4 * (x + 4.2)) = cos (↑k * π / 8.4 * (x + 4.2) - ↑l * π / 8.4 * (x + 4.2))
  · rw [← cos_neg]; congr 1; /-> ⊢ -((↑l - ↑k) * π / 8.4 * (x + 4.2)) = ↑k * π / 8.4 * (x + 4.2) - ↑l * π / 8.4 * (x + 4.2) -/ ring
  --> h : l ≤ k
  --> ⊢ cos ((↑k - ↑l) * π / 8.4 * (x + 4.2)) = cos (↑k * π / 8.4 * (x + 4.2) - ↑l * π / 8.4 * (x + 4.2))
  · congr 1; /-> ⊢ (↑k - ↑l) * π / 8.4 * (x + 4.2) = ↑k * π / 8.4 * (x + 4.2) - ↑l * π / 8.4 * (x + 4.2) -/ ring
lemma coco (k l x) : co k x*co l x = nc k*nc l/2*(cs (pm 0 k l) x+cs (pm 1 k l) x) := by rw [pm0,pm1,cos_add,cos_sub]; unfold co cs; /-> ⊢ nc k * cos (om k * (x + 4.2)) * (nc l * cos (om l * (x + 4.2))) = nc k * nc l / 2 * (cos (om k * (x + 4.2)) * cos (om l * (x + 4.2)) - sin (om k * (x + 4.2)) * sin (om l * (x + 4.2)) + (cos (om k * (x + 4.2)) * cos (om l * (x + 4.2)) + sin (om k * (x + 4.2)) * sin (om l * (x + 4.2)))) -/ ring
lemma pmz (k l) : (pm 0 k l=0 ↔ k=l ∧ l=0) ∧ (pm 1 k l=0 ↔ k=l) := by simp [pm]; /-> ⊢ (l = 0 → (k = 0 ↔ k = l)) ∧ (k - l = 0 ∧ l - k = 0 ↔ k = l) -/ omega
lemma coO (k l) : HI mu (fun x => co k x*co l x) (if k=l then 1 else 0) := by
  refine (((csJ _).add (csJ _)).mul _).cg (fun x => (coco k l x).symm) ?_
  --> ⊢ nc k * nc l / 2 * ((if pm 0 k l = 0 then 8.4 else 0) + if pm 1 k l = 0 then 8.4 else 0) = if k = l then 1 else 0
  by_cases h : k=l <;> simp [pmz,h,← sq,ncE]
  --> h : k = l  ⊢ (if l = 0 then 8.4⁻¹ else 2 / 8.4) / 2 * ((if l = 0 then 8.4 else 0) + 8.4) = 1
  split_ifs <;> norm_num
lemma siO (k l) : HI mu (fun x => si k x*si l x) (if k=l then (if k=0 then 0 else 1) else 0) := by
  refine (((csJ (pm 1 k l)).sub (csJ (pm 0 k l))).mul (nc k*nc l/2)).cg (fun x => by rw [pm0,pm1,cos_add,cos_sub]; unfold si; ring) ?_
  --> ⊢ nc k * nc l / 2 * ((if pm 1 k l = 0 then 8.4 else 0) - if pm 0 k l = 0 then 8.4 else 0) = if k = l then if k = 0 then 0 else 1 else 0
  by_cases h : k=l <;> simp [pmz,h,← sq,ncE]
  --> h : k = l
  --> ⊢ (if l = 0 then 8.4⁻¹ else 2 / 8.4) / 2 * (8.4 - if l = 0 then 8.4 else 0) = if l = 0 then 0 else 1
  split_ifs <;> norm_num
lemma par1 {f : ℝ → ℝ} (m : MemLp f 2 mu) : HasSum (fun k => (∫ x, co k x*f x ∂mu)^2+(∫ x, si k x*f x ∂mu)^2) (2*∫ x, f x^2 ∂mu) := by
  have ab : (-4.2:ℝ)<12.6 := by norm_num
  let s := Set.Ico (-4.2:ℝ) 4.2
  let g := s.indicator fun x => (f x:ℂ)
  have M : MemLp g 2 volume := (memLp_indicator_iff_restrict measurableSet_Ico).2 m.ofReal
  have H := (hasSum_sq_fourierCoeffOn ab (M.restrict _)).nat_add_neg
  --> H : HasSum (fun n => ‖fourierCoeffOn ab g ↑n‖ ^ 2 + ‖fourierCoeffOn ab g (-↑n)‖ ^ 2) (((12.6 - -4.2)⁻¹ • ∫ (x : ℝ) in -4.2..12.6, ‖g x‖ ^ 2) + ‖fourierCoeffOn ab g 0‖ ^ 2)
  have R {E : Type} [NormedAddCommGroup E] [NormedSpace ℝ E] (u : ℝ → ℂ → E) (z : ∀ x, u x 0=0) : ∫ x in (-4.2)..12.6, u x (g x) = ∫ x, u x (f x) ∂mu := by
    rw [intervalIntegral.integral_of_le ab.le,← integral_Ico_eq_integral_Ioc]
    --> ⊢ ∫ (t : ℝ) in Set.Ico (-4.2) 12.6, u t (g t) ∂volume = ∫ (x : ℝ), u x ↑(f x) ∂mu
    have : (fun x => u x (g x)) = s.indicator fun x => u x (f x) := by ext x; /-> x : ℝ  ⊢ u x (g x) = s.indicator (fun x => u x ↑(f x)) x -/ by_cases h : x ∈ s <;> simp [g,h,z]
    rw [this,setIntegral_indicator measurableSet_Ico,Set.inter_eq_right.2 (Set.Ico_subset_Ico_right (by norm_num))]
  let Q (t : ℝ) := (∫ x, cos (t*(x+4.2))*f x ∂mu)^2+(∫ x, sin (t*(x+4.2))*f x ∂mu)^2
  have C (n : ℤ) : ‖fourierCoeffOn ab g n‖^2 = Q (-(n*π/8.4))/16.8^2 := by
    rw [fourierCoeffOn_eq_integral,R (fun x z => fourier (-n) (x : AddCircle (12.6- -4.2:ℝ)) • z) (by simp)]
    --> ⊢ ‖(1 / (12.6 - -4.2)) • ∫ (x : ℝ), (fourier (-n)) ↑x • ↑(f x) ∂mu‖ ^ 2 = Q (-(↑n * π / 8.4)) / 16.8 ^ 2
    set t : ℝ := -(n*π/8.4) with ht
    --> ⊢ ‖(1 / (12.6 - -4.2)) • ∫ (x : ℝ), (fourier (-n)) ↑x • ↑(f x) ∂mu‖ ^ 2 = Q t / 16.8 ^ 2
    have e (x : ℝ) : fourier (-n) (x : AddCircle (12.6- -4.2:ℝ)) = Complex.exp ((-t*4.2:ℝ)*Complex.I)*Complex.exp ((t*(x+4.2):ℝ)*Complex.I) := by
      rw [fourier_coe_apply,← Complex.exp_add,ht]; congr 1; push_cast; /-> ⊢ 2 * ↑π * Complex.I * -↑n * ↑x / (12.6 - -4.2) = - -(↑n * ↑π / 8.4) * 4.2 * Complex.I + -(↑n * ↑π / 8.4) * (↑x + 4.2) * Complex.I -/ ring
    have I : Integrable (fun x => Complex.exp ((t*(x+4.2):ℝ)*Complex.I)*(f x:ℂ)) mu :=
      Integrable.bdd_mul (c := 1) (m.integrable (by simp)).ofReal (by fun_prop) (.of_forall fun x => (Complex.norm_exp_ofReal_mul_I _).le)
    simp only [e,smul_eq_mul,mul_assoc]
    --> ⊢ ‖(1 / (12.6 - -4.2)) • ∫ (x : ℝ), Complex.exp (↑(-t * 4.2) * Complex.I) * (Complex.exp (↑(t * (x + 4.2)) * Complex.I) * ↑(f x)) ∂mu‖ ^ 2 = Q t / 16.8 ^ 2
    rw [integral_const_mul,norm_smul,norm_mul,Complex.norm_exp_ofReal_mul_I,one_mul,mul_pow,RCLike.norm_sq_eq_def (K := ℂ),← integral_re I,← integral_im I]
    --> ⊢ ‖1 / (12.6 - -4.2)‖ ^ 2 * ((∫ (x : ℝ), RCLike.re … ∂mu) * ∫ (x : ℝ), RCLike.re (Complex.exp (↑(t * (x + 4.2)) * Complex.I) * ↑(f x)) ∂mu + (∫ (x : ℝ), RCLike.im (Complex.exp (↑(t * (x + 4.2)) * Complex.I) * ↑(f x)) ∂mu) * ∫ (x : ℝ), RCLike.im (Complex.exp (↑(t * (x + 4.2)) * Complex.I) * ↑(f x)) ∂mu) = Q t / 16.8 ^ 2
    simp only [RCLike.re_to_complex,RCLike.im_to_complex,Complex.re_mul_ofReal,Complex.im_mul_ofReal,Complex.exp_ofReal_mul_I_re,Complex.exp_ofReal_mul_I_im,Q,norm_eq_abs,sq_abs]
    --> ⊢ (1 / (12.6 - -4.2)) ^ 2 * ((∫ (x : ℝ), cos (t * (x + 4.2)) * f x ∂mu) * ∫ (x : ℝ), cos (t * (x + 4.2)) * f x ∂mu + (∫ (x : ℝ), sin (t * (x + 4.2)) * f x ∂mu) * ∫ (x : ℝ), sin (t * (x + 4.2)) * f x ∂mu) = ((∫ (x : ℝ), cos (t * (x + 4.2)) * f x ∂mu) ^ 2 + (∫ (x : ℝ), sin (t * (x + 4.2)) * f x ∂mu) ^ 2) / 16.8 ^ 2
    rw [← sq,← sq,mul_comm,div_eq_mul_inv _ (16.8^2:ℝ)]; congr 1; /-> ⊢ (1 / (12.6 - -4.2)) ^ 2 = (16.8 ^ 2)⁻¹ -/ norm_num
  have N t : Q (-t)=Q t := by simp [Q,integral_neg]
  rw [R (fun _ z => ‖z‖^2) (by simp)] at H
  --> H : HasSum … ((12.6 - -4.2)⁻¹ • ∫ (x : ℝ), ‖↑(f x)‖ ^ 2 ∂mu + ‖fourierCoeffOn ab g 0‖ ^ 2)
  simp only [C,Int.cast_neg,neg_mul,neg_div,N,Int.cast_natCast,← omE,Complex.norm_real,norm_eq_abs,sq_abs,smul_eq_mul,Int.cast_zero,zero_mul,zero_div] at H
  --> H : HasSum (fun n => Q (om n) / 16.8 ^ 2 + Q (om n) / 16.8 ^ 2) ((12.6 - -4.2)⁻¹ * ∫ (x : ℝ), f x ^ 2 ∂mu + Q 0 / 16.8 ^ 2)
  have G := (H.sub (hasSum_ite_eq 0 (Q 0/16.8^2))).mul_left 33.6
  --> G : HasSum (fun i => 33.6 * (Q (om i) / 16.8 ^ 2 + Q (om i) / 16.8 ^ 2 - if i = 0 then Q 0 / 16.8 ^ 2 else 0)) (33.6 * ((12.6 - -4.2)⁻¹ * ∫ (x : ℝ), f x ^ 2 ∂mu + Q 0 / 16.8 ^ 2 - Q 0 / 16.8 ^ 2))
  rw [add_sub_cancel_right,← mul_assoc,show (33.6*(12.6- -4.2)⁻¹:ℝ)=2 by norm_num] at G
  --> G : HasSum … (2 * ∫ (x : ℝ), f x ^ 2 ∂mu)
  refine G.congr_fun fun k => ?_
  --> k : ℕ  ⊢ … = 33.6 * (Q (om k) / 16.8 ^ 2 + Q (om k) / 16.8 ^ 2 - if k = 0 then Q 0 / 16.8 ^ 2 else 0)
  simp only [co,si,cs,mul_assoc,integral_const_mul,mul_pow]
  --> ⊢ nc k ^ 2 * (∫ (a : ℝ), cos (om k * (a + 4.2)) * f a ∂mu) ^ 2 + nc k ^ 2 * (∫ (a : ℝ), sin (om k * (a + 4.2)) * f a ∂mu) ^ 2 = …
  rw [← mul_add,ncE]; change _*Q (om k)=_
  --> ⊢ (if k = 0 then 1 / 8.4 else 2 / 8.4) * Q (om k) = …
  split_ifs with h
  --> h : k = 0  ⊢ 1 / 8.4 * Q (om k) = 33.6 * (Q (om k) / 16.8 ^ 2 + Q (om k) / 16.8 ^ 2 - Q 0 / 16.8 ^ 2)
  · simp only [h,omE,Nat.cast_zero,zero_mul,zero_div]; /-> ⊢ 1 / 8.4 * Q 0 = 33.6 * (Q 0 / 16.8 ^ 2 + Q 0 / 16.8 ^ 2 - Q 0 / 16.8 ^ 2) -/ ring
  --> h : ¬k = 0  ⊢ 2 / 8.4 * Q (om k) = 33.6 * (Q (om k) / 16.8 ^ 2 + Q (om k) / 16.8 ^ 2 - 0)
  · ring
lemma par2 : Par mu co ∧ Par mu si := by
  have a k := mu2 (coC k)
  --> a : ∀ (k : ℕ), MemLp (co k) 2 mu
  have b k := mu2 (siC k)
  --> b : ∀ (k : ℕ), MemLp (si k) 2 mu
  refine ⟨⟨a,?_⟩,b,?_⟩
  --> ⊢ ∀ (f : ℝ → ℝ), MemLp f 2 mu → HasSum (fun i => (∫ (x : ℝ), co i x * f x ∂mu) ^ 2) (∫ (x : ℝ), f x ^ 2 ∂mu)
  all_goals
    intro f m
    obtain ⟨u,p,U⟩ := bessel (fun _ => 1) (by simp) a coO m
    obtain ⟨v,q,V⟩ := bessel (fun k => if k=0 then 0 else 1) (by intro i; split_ifs <;> simp) b siO m
    have := (U.add V).unique (par1 m)
    rw [le_antisymm p (by linarith)] at U
    rw [le_antisymm q (by linarith)] at V
    assumption
abbrev V3 := Fin 3 → ℝ
abbrev m3u : Measure V3 := Measure.pi fun _ => mu
def bx : Set V3 := Set.univ.pi fun _ => Set.Ico (-4.2) 4.2
lemma bxM : MeasurableSet bx := .univ_pi fun _ => measurableSet_Ico
lemma bxE : m3u = volume.restrict bx := (Measure.restrict_pi_pi _ _).symm
def bc : Set V3 := Set.univ.pi fun _ => Set.Icc (-4.2) 4.2
lemma bcM : MeasurableSet bc := .univ_pi fun _ => measurableSet_Icc
lemma bcE : m3u = volume.restrict bc := bxE.trans (Measure.restrict_congr_set Measure.pi_Ico_ae_eq_pi_Icc)
lemma bI {f : V3 → ℝ} (c : Continuous f) : Integrable f m3u := by
  rw [bcE]; /-> ⊢ Integrable f (volume.restrict bc) -/ exact c.continuousOn.integrableOn_compact (isCompact_univ_pi fun _ => isCompact_Icc)
lemma b2 {f : V3 → ℝ} (c : Continuous f) : MemLp f 2 m3u := (memLp_two_iff_integrable_sq c.aestronglyMeasurable).2 (bI (c.pow 2))
def c3 (k : Fin 3 → ℕ) (x : V3) := ∏ i, co (k i) (x i)
@[fun_prop] lemma c3C (k) : Continuous (c3 k) := by unfold c3; /-> ⊢ Continuous fun x => ∏ i, co (k i) (x i) -/ fun_prop
lemma ibp {u v : ℝ → ℝ} (d : ∀ x, HasDerivAt u (v x) x) (c : Continuous v) (k) : ∫ x, si k x*v x ∂mu = -om k*∫ x, co k x*u x ∂mu := by
  have cu : Continuous u := continuous_iff_continuousAt.2 fun x => (d x).continuousAt
  have A := ftc (a := -4.2) (b := 4.2) (by norm_num) (fun x => ((linD k x).sin.const_mul (nc k)).fun_mul (d x)) (by fun_prop)
  --> A : HI (volume.restrict (Set.Ico (-4.2) 4.2)) (fun x => nc k * (cos (om k * (x + 4.2)) * om k) * u x + nc k * sin (om k * (x + 4.2)) * v x) (nc k * sin (om k * (4.2 + 4.2)) * u 4.2 - nc k * sin (om k * (-4.2 + 4.2)) * u (-4.2))
  exact ((A.sub ((hi (im (mu2 (coC k)) (mu2 cu))).mul (om k))).cg (fun x => by unfold si co cs; ring) (by simp [omL])).2
lemma parD {u v : V3 → ℝ} (cu : Continuous u) (cv : Continuous v) (i : Fin 3) (d : ∀ y x, HasDerivAt (fun t => u (ins i t y)) (v (ins i x y)) x) :
    HasSum (fun k => om (k i)^2*(∫ x, c3 k x*u x ∂m3u)^2) (∫ x, v x^2 ∂m3u) := by
  let e (j : Fin 3) := if j=i then si else co
  have P j : Par mu (e j) := by unfold e; split_ifs; /-> h✝ : j = i  ⊢ Par mu si -/ exacts [par2.2,par2.1]
  have C j k : Continuous (e j k) := by unfold e; /-> ⊢ Continuous ((if j = i then si else co) k) -/ split_ifs <;> fun_prop
  refine ((Par.pi P).2 v (b2 cv)).congr_fun fun k => ?_
  --> k : Fin 3 → ℕ
  --> ⊢ … = (∫ (x : Fin 3 → ℝ), (fun k x => ∏ i, e i (k i) (x i)) k x * v x ∂Measure.pi fun x => mu) ^ 2
  have A := ((hi (bI (f := fun x => (∏ j, e j (k j) (x j))*v x) (by fun_prop))).sl i).2
  --> A : (∫ (x : Fin 2 → ℝ), (fun y => ∫ (x : ℝ), (∏ j, e j (k j) (ins i x y j)) * v (ins i x y) ∂mu) x ∂Measure.pi fun x => mu) = ∫ (x : V3), (∏ j, e j (k j) (x j)) * v x ∂m3u
  have B := (((hi (bI (f := fun x => c3 k x*u x) (by fun_prop))).sl i).mul (-om (k i))).2
  --> B : (∫ (x : Fin 2 → ℝ), (fun x => -om (k i) * ∫ (x_1 : ℝ), c3 k (ins i x_1 x) * u (ins i x_1 x) ∂mu) x ∂Measure.pi fun x => mu) = -om (k i) * ∫ (x : V3), c3 k x * u x ∂m3u
  rw [← neg_sq (om _),← mul_pow,← A,← B]; congr 2; ext y
  --> y : Fin 2 → ℝ
  --> ⊢ (fun x => -om (k i) * ∫ (x_1 : ℝ), c3 k (ins i x_1 x) * u (ins i x_1 x) ∂mu) y = (fun y => ∫ (x : ℝ), (∏ j, e j (k j) (ins i x y j)) * v (ins i x y) ∂mu) y
  simp only [c3,Fin.prod_univ_succAbove _ i,e,if_true,Fin.succAbove_ne,if_false,Fin.insertNth_apply_same,Fin.insertNth_apply_succAbove]
  --> ⊢ -om (k i) * ∫ (x : ℝ), (co (k i) x * ∏ x, co (k (i.succAbove x)) (y x)) * u (ins i x y) ∂mu = ∫ (x : ℝ), (si (k i) x * ∏ x, co (k (i.succAbove x)) (y x)) * v (ins i x y) ∂mu
  simp only [mul_right_comm _ (∏ j : Fin 2, co (k (i.succAbove j)) (y j)),integral_mul_const]
  --> ⊢ -om (k i) * ((∫ (a : ℝ), co (k i) a * u (ins i a y) ∂mu) * ∏ x, co (k (i.succAbove x)) (y x)) = (∫ (a : ℝ), si (k i) a * v (ins i a y) ∂mu) * ∏ x, co (k (i.succAbove x)) (y x)
  rw [ibp (d y) (by unfold ins; fun_prop)]; /-> ⊢ … = (-om (k i) * ∫ (x : ℝ), co (k i) x * u (ins i x y) ∂mu) * ∏ x, co (k (i.succAbove x)) (y x) -/ ring
open Classical in
def cix (x : ℝ) : ℕ := if h : ∃ i<680, xb i ≤ x ∧ x<xb (i+1) then h.choose else 680
lemma xbF (H : Facts) : xb 0 = -4.2 ∧ xb 680=4.2 ∧ ∀ i j, i ≤ j → j ≤ 680 → xb i ≤ xb j := by
  obtain ⟨a,b,c⟩ := H.2.2.2.2.2.2.2.2.2.2.2.2.2.2.1
  --> a : xd 0 = -1;  b : xd 680 = 1;  c : ∀ j < 681, ∀ i < j + 1, xd i ≤ xd j
  exact ⟨by simp [xb,a],by simp [xb,b],fun i j p q => mul_le_mul_of_nonneg_left (c j (by omega) i (by omega)) (by norm_num)⟩
lemma cixE (H : Facts) {x : ℝ} {i : ℕ} (h : i<680) : cix x=i ↔ xb i ≤ x ∧ x<xb (i+1) := by
  unfold cix; split_ifs with p
  --> p : ∃ i < 680, xb i ≤ x ∧ x < xb (i + 1)  ⊢ p.choose = i ↔ xb i ≤ x ∧ x < xb (i + 1)
  · have q := p.choose_spec
    --> q : p.choose < 680 ∧ xb p.choose ≤ x ∧ x < xb (p.choose + 1)
    generalize p.choose = j at q ⊢
    --> j : ℕ;  q : j < 680 ∧ xb j ≤ x ∧ x < xb (j + 1)  ⊢ j = i ↔ xb i ≤ x ∧ x < xb (i + 1)
    have a := (xbF H).2.2 (i+1) j
    --> a : i + 1 ≤ j → j ≤ 680 → xb (i + 1) ≤ xb j
    have b := (xbF H).2.2 (j+1) i
    --> b : j + 1 ≤ i → i ≤ 680 → xb (j + 1) ≤ xb i
    grind
  --> p : ¬∃ i < 680, xb i ≤ x ∧ x < xb (i + 1)  ⊢ 680 = i ↔ xb i ≤ x ∧ x < xb (i + 1)
  · grind
lemma cixL (H : Facts) {x : ℝ} (h : x ∈ Set.Ico (-4.2) 4.2) : cix x<680 := by
  have k n : x<xb n → ∃ i<n, xb i ≤ x ∧ x<xb (i+1) := by
    induction n with
    --> ⊢ x < xb 0 → ∃ i < 0, xb i ≤ x ∧ x < xb (i + 1)
    | zero => rw [(xbF H).1]; /-> ⊢ x < -4.2 → ∃ i < 0, xb i ≤ x ∧ x < xb (i + 1) -/ exact fun p => (p.not_ge h.1).elim
    | succ n ih =>
      --> ih : x < xb n → ∃ i < n, xb i ≤ x ∧ x < xb (i + 1)
      --> ⊢ x < xb (n + 1) → ∃ i < n + 1, xb i ≤ x ∧ x < xb (i + 1)
      intro p; rcases lt_or_ge x (xb n) with q|q
      --> p : x < xb (n + 1);  q : x < xb n
      · obtain ⟨i,a,b⟩ := ih q; /-> i : ℕ;  a : i < n;  b : xb i ≤ x ∧ x < xb (i + 1) -/ exact ⟨i,by omega,b⟩
      --> p : x < xb (n + 1);  q : xb n ≤ x
      · exact ⟨n,by omega,q,p⟩
  obtain ⟨i,a,b⟩ := k 680 (by rw [(xbF H).2.1]; /-> ⊢ x < 4.2 -/ exact h.2)
  --> i : ℕ;  a : i < 680;  b : xb i ≤ x ∧ x < xb (i + 1)
  rwa [(cixE H a).2 b]
lemma cellI (H : Facts) (k i) (h : i ∈ range 680) : HI mu (fun x => if cix x=i then cs k x else 0) (II k i) := by
  rw [mem_range] at h
  --> h : i < 680
  obtain ⟨a,b,c⟩ := xbF H
  --> a : xb 0 = -4.2;  b : xb 680 = 4.2;  c : ∀ (i j : ℕ), i ≤ j → j ≤ 680 → xb i ≤ xb j
  have m : MeasurableSet (Set.Ico (xb i) (xb (i+1))) := measurableSet_Ico
  refine (hi ((csJ k).1.indicator m)).cg (fun x => by simp [Set.indicator,cixE H h]) ?_
  --> ⊢ ∫ (x : ℝ), (Set.Ico (xb i) (xb (i + 1))).indicator (cs k) x ∂mu = II k i
  rw [integral_indicator m,Measure.restrict_restrict m,Set.inter_eq_left.2 (Set.Ico_subset_Ico (a.ge.trans (c _ _ (by omega) h.le)) ((c (i+1) _ h le_rfl).trans b.le)),(csI (c i (i+1) (by omega) h) k).2]
  --> ⊢ (if k = 0 then xb (i + 1) - xb i else (sin (om k * (xb (i + 1) + 4.2)) - sin (om k * (xb i + 4.2))) / om k) = II k i
  rfl
def Wf (x : V3) := WT (cix (x 0)) (cix (x 1)) (cix (x 2))
lemma bxA : ∀ᵐ x ∂m3u, x ∈ bx := by rw [bxE]; /-> ⊢ ∀ᵐ (x : V3) ∂volume.restrict bx, x ∈ bx -/ exact ae_restrict_mem bxM
lemma momI (F : Facts) (a b c) : HI m3u (fun x => Wf x*(cs a (x 0)*cs b (x 1)*cs c (x 2))) (m3 a b c) := by
  have H := HI.sum (range 680) fun i p => HI.sum (range 680) fun j q => HI.sum (range 680) fun k r =>
    (HI.pi fun d => cellI F (![a,b,c] d) (![i,j,k] d) (by fin_cases d; exacts [p,q,r])).mul (WT i j k)
  --> H : HI (Measure.pi fun x => mu) (fun x => ∑ i ∈ range 680, ∑ i_1 ∈ range 680, ∑ i_2 ∈ range 680, WT i i_1 i_2 * ∏ i_3, if cix (x i_3) = ![i, i_1, i_2] i_3 then cs (![a, b, c] i_3) (x i_3) else 0) (∑ i ∈ range 680, ∑ i_1 ∈ range 680, ∑ i_2 ∈ range 680, WT i i_1 i_2 * ∏ i_3, II (![a, b, c] i_3) (![i, i_1, i_2] i_3))
  have T {f g : V3 → ℝ} {a b} (h : HI m3u f a) (e : f =ᵐ[m3u] g) (k : a=b) : HI m3u g b := ⟨h.1.congr e, by rw [← integral_congr_ae e,h.2,k]⟩
  refine T H (bxA.mono fun x p => ?_) ?_
  --> x : V3;  p : x ∈ bx
  --> ⊢ (fun x => ∑ i ∈ range 680, ∑ i_1 ∈ range 680, ∑ i_2 ∈ range 680, WT i i_1 i_2 * ∏ i_3, if cix (x i_3) = ![i, i_1, i_2] i_3 then cs (![a, b, c] i_3) (x i_3) else 0) x = … x
  · have l i := cixL F (p i trivial)
    --> l : ∀ (i : Fin 3), cix (x i) < 680
    beta_reduce
    --> ⊢ (∑ i ∈ range 680, …) = …
    rw [sum_eq_single_of_mem _ (mem_range.2 (l 0)),sum_eq_single_of_mem _ (mem_range.2 (l 1)),sum_eq_single_of_mem _ (mem_range.2 (l 2))]
    --> ⊢ (WT (cix (x 0)) (cix (x 1)) (cix (x 2)) * ∏ i, if cix (x i) = ![cix (x 0), cix (x 1), cix (x 2)] i then cs (![a, b, c] i) (x i) else 0) = …
    · simp [Fin.prod_univ_three,Wf]
    --> ⊢ ∀ b_1 ∈ range 680, b_1 ≠ cix (x 2) → (WT (cix (x 0)) (cix (x 1)) b_1 * ∏ i, if cix (x i) = ![cix (x 0), cix (x 1), b_1] i then cs (![a, b, c] i) (x i) else 0) = 0
    all_goals intro b _ n; simp [Fin.prod_univ_three,n.symm]
  --> ⊢ ∑ i ∈ range 680, ∑ i_1 ∈ range 680, ∑ i_2 ∈ range 680, WT i i_1 i_2 * ∏ i_3, II (![a, b, c] i_3) (![i, i_1, i_2] i_3) = m3 a b c
  · simp only [m3,m2,m1,mul_sum]
    --> ⊢ … = ∑ x ∈ range 680, ∑ x_1 ∈ range 680, ∑ i ∈ range 680, II a x * (II b x_1 * (II c i * WT x x_1 i))
    refine sum_congr rfl fun i _ => sum_congr rfl fun j _ => sum_congr rfl fun k _ => ?_
    --> i : ℕ;  x✝² : i ∈ range 680;  j : ℕ;  x✝¹ : j ∈ range 680;  k : ℕ;  x✝ : k ∈ range 680
    --> ⊢ WT i j k * ∏ i_1, II (![a, b, c] i_1) (![i, j, k] i_1) = II a i * (II b j * (II c k * WT i j k))
    simp [Fin.prod_univ_three]; /-> ⊢ WT i j k * (II a i * II b j * II c k) = II a i * (II b j * (II c k * WT i j k)) -/ ring
def kv (i : ℕ) (d : Fin 3) := kk i d
lemma mwI (H : Facts) (i j) : HI m3u (fun x => c3 (kv i) x*(c3 (kv j) x*Wf x)) (MW i j) := by
  refine ((HI.sum (range 2) fun a _ => HI.sum (range 2) fun b _ => HI.sum (range 2) fun c _ => momI H (pm a (kk i 0) (kk j 0)) (pm b (kk i 1) (kk j 1)) (pm c (kk i 2) (kk j 2))).mul (∏ d ∈ range 3, nc (kk i d)*nc (kk j d)/2)).cg (fun x => ?_) (by simp [MW])
  --> x : V3
  --> ⊢ (∏ d ∈ range 3, nc (kk i d) * nc (kk j d) / 2) * ∑ i_1 ∈ range 2, ∑ i_2 ∈ range 2, ∑ i_3 ∈ range 2, Wf x * (cs (pm i_1 (kk i 0) (kk j 0)) (x 0) * cs (pm i_2 (kk i 1) (kk j 1)) (x 1) * cs (pm i_3 (kk i 2) (kk j 2)) (x 2)) = c3 (kv i) x * (c3 (kv j) x * Wf x)
  rw [← mul_assoc,c3,c3,← prod_mul_distrib]; simp only [coco]
  --> ⊢ … = (∏ x_1, nc (kv i x_1) * nc (kv j x_1) / 2 * (cs (pm 0 (kv i x_1) (kv j x_1)) (x x_1) + cs (pm 1 (kv i x_1) (kv j x_1)) (x x_1))) * Wf x
  simp only [Fin.prod_univ_three,prod_range_succ,sum_range_succ,range_zero,sum_empty,prod_empty,kv,Fin.val_zero,Fin.val_one,Fin.val_two]; ring
lemma kvI (H : Facts) : Set.InjOn kv (range nb) := by
  intro i p j q e
  --> i : ℕ;  p : i ∈ ↑(range nb);  j : ℕ;  q : j ∈ ↑(range nb);  e : kv i = kv j  ⊢ i = j
  have h := H.2.2.2.2.2.2.2.2.2.1
  --> h : ∀ i < nb, ix (kk i 0) (kk i 1) (kk i 2) = i
  exact (h i (by simpa using p)).symm.trans ((congrArg (fun k : Fin 3 → ℕ => ix (k 0) (k 1) (k 2)) e).trans (h j (by simpa using q)))
def tp (c : ℕ → ℝ) (x : V3) := ∑ i ∈ range nb, c i*c3 (kv i) x
lemma tpO (H : Facts) (c d) : HI m3u (fun x => tp c x*tp d x) (∑ i ∈ range nb, c i*d i) := by
  refine (osum (range nb) c d (fun _ => 1) (e := fun i => c3 (kv i)) fun i p j q => ?_).cg (fun _ => rfl) (by simp)
  --> i : ℕ;  p : i ∈ range nb;  j : ℕ;  q : j ∈ range nb
  --> ⊢ HI m3u (fun x => c3 (kv i) x * c3 (kv j) x) (if i = j then 1 else 0)
  refine (HI.pi fun d => coO (kv i d) (kv j d)).cg (fun x => prod_mul_distrib) ?_
  --> ⊢ (∏ i_1, if kv i i_1 = kv j i_1 then 1 else 0) = if i = j then 1 else 0
  simp only [prod_boole,mem_univ,true_imp_iff]
  --> ⊢ (if ∀ (i_1 : Fin 3), kv i i_1 = kv j i_1 then 1 else 0) = if i = j then 1 else 0
  exact if_congr (funext_iff.symm.trans ((kvI H).eq_iff p q)) rfl rfl
lemma tpU {u : V3 → ℝ} (cu : Continuous u) (c) : HI m3u (fun x => tp c x*u x) (∑ i ∈ range nb, c i*∫ x, c3 (kv i) x*u x ∂m3u) :=
  (HI.sum _ fun i _ => (hi (im (b2 (c3C (kv i))) (b2 cu))).mul (c i)).cg (fun x => by simp [tp,sum_mul,mul_assoc]) rfl
lemma lowr (n m : ℕ) (c : ℕ → ℝ) (u v : ℕ → ℕ → ℝ) : ∑ i ∈ range n, ∑ j ∈ range n, c i*(∑ a ∈ range m, u a i*v a j)*c j = ∑ a ∈ range m, (∑ i ∈ range n, u a i*c i)*∑ i ∈ range n, v a i*c i := by
  symm; simp only [sum_mul_sum]; simp only [mul_sum,sum_mul]; rw [sum_comm]; refine sum_congr rfl fun i _ => ?_; rw [sum_comm]; exact sum_congr rfl fun j _ => sum_congr rfl fun a _ => by ring
lemma tpW (H : Facts) (c d) : HI m3u (fun x => tp c x*(tp d x*Wf x)) (∑ i ∈ range nb, c i*∑ j ∈ range nb, d j*MT i j) :=
  (HI.bil (range nb) c d fun i _ j _ => mwI H i j).cg (fun x => by rw [bil]; simp only [tp,← mul_assoc,← sum_mul]) rfl
lemma boxB (H : Facts) {u g : V3 → ℝ} {v : Fin 3 → V3 → ℝ} (cu : Continuous u) (cv : ∀ i, Continuous (v i)) (d : ∀ i y x, HasDerivAt (fun t => u (ins i t y)) (v i (ins i x y)) x)
    (I : Integrable g m3u) (G : ∀ x ∈ bx, g x ≤ UU (cix (x 0)) (cix (x 1)) (cix (x 2))*u x^2) :
    ∫ x, g x ∂m3u ≤ 0.484*(∑ i, ∫ x, v i x^2 ∂m3u)+∑ a ∈ range 4, dd a*(∫ x, tp (ff a) x*u x ∂m3u)^2 := by
  obtain ⟨-,-,-,-,-,-,-,-,-,-,cov,ul,-,ps,-⟩ := id H
  --> cov : ∀ a < 25, ∀ b < 25, ∀ c < 25, 37 ≤ tk a b c ∨ ix a b c < nb ∧ kk (ix a b c) 0 = a ∧ kk (ix a b c) 1 = b ∧ kk (ix a b c) 2 = c
  --> ul : ∀ i < 680, ∀ j < 680, ∀ k < 680, 0 < WT i j k
  --> ps : psd nb fun i j => (if i = j then tk (kk i 0) (kk i 1) (kk i 2) + 34.6 else 0) - 1281.64 * MT i j + ∑ a ∈ range 4, dd a * ff a i * ff a j + ∑ a ∈ range 24, vv a i * YY a j
  obtain ⟨c,hc⟩ : ∃ c : ℕ → ℝ, ∀ i, ∫ x, c3 (kv i) x*u x ∂m3u = c i := ⟨_,fun _ => rfl⟩
  have U := tpU cu; simp only [hc] at U
  --> U : ∀ (c_1 : ℕ → ℝ), HI m3u (fun x => tp c_1 x * u x) (∑ x ∈ range nb, c_1 x * c x)
  have P : HasSum (fun k => (∫ x, c3 k x*u x ∂m3u)^2) (∫ x, u x^2 ∂m3u) := (Par.pi fun _ => par2.1).2 u (b2 cu)
  have K := (((hasSum_sum (s := univ) fun i _ => parD cu (cv i) i (d i)).mul_left 0.484).sub (P.mul_left 37)).congr_fun
    (g := fun k => (tk (k 0) (k 1) (k 2)-37)*(∫ x, c3 k x*u x ∂m3u)^2) (fun k => by simp only [tk,Fin.sum_univ_three]; /-> k : Fin 3 → ℕ  ⊢ (0.484 * (om (k 0) ^ 2 + om (k 1) ^ 2 + om (k 2) ^ 2) - 37) * (∫ (x : V3), c3 k x * u x ∂m3u) ^ 2 = 0.484 * (om (k 0) ^ 2 * (∫ (x : V3), c3 k x * u x ∂m3u) ^ 2 + om (k 1) ^ 2 * (∫ (x : V3), c3 k x * u x ∂m3u) ^ 2 + om (k 2) ^ 2 * (∫ (x : V3), c3 k x * u x ∂m3u) ^ 2) - 37 * (∫ (x : V3), c3 k x * u x ∂m3u) ^ 2 -/ ring)
  --> K : HasSum (fun k => (tk (k 0) (k 1) (k 2) - 37) * (∫ (x : V3), c3 k x * u x ∂m3u) ^ 2) (0.484 * ∑ i, ∫ (x : V3), v i x ^ 2 ∂m3u - 37 * ∫ (x : V3), u x ^ 2 ∂m3u)
  have A := sum_le_hasSum ((range nb).image kv) (fun k n => mul_nonneg (by
    --> k : Fin 3 → ℕ;  n : k ∉ image kv (range nb)  ⊢ 0 ≤ tk (k 0) (k 1) (k 2) - 37
    by_cases h : ∀ i, k i<25
    --> h : ∀ (i : Fin 3), k i < 25
    · rcases cov _ (h 0) _ (h 1) _ (h 2) with p|⟨p,q,r,s⟩
      --> p : 37 ≤ tk (k 0) (k 1) (k 2)
      · simpa using p
      --> p : ix (k 0) (k 1) (k 2) < nb;  q : kk (ix (k 0) (k 1) (k 2)) 0 = k 0
      --> r : kk (ix (k 0) (k 1) (k 2)) 1 = k 1;  s : kk (ix (k 0) (k 1) (k 2)) 2 = k 2
      · exact (n (mem_image.2 ⟨_,mem_range.2 p,by ext i; fin_cases i; exacts [q,r,s]⟩)).elim
    --> h : ¬∀ (i : Fin 3), k i < 25
    · push Not at h; obtain ⟨i,h⟩ := h
      --> i : Fin 3;  h : 25 ≤ k i
      have h : (25:ℝ) ≤ k i := by exact_mod_cast h
      have a : 8.8 ≤ om (k i) := by rw [omE,le_div_iff₀ (by norm_num)]; /-> ⊢ 8.8 * 8.4 ≤ ↑(k i) * π -/ nlinarith only [h,pi_gt_three]
      have b := single_le_sum (fun i _ => sq_nonneg (om (k i))) (mem_univ i)
      --> b : om (k i) ^ 2 ≤ ∑ x, om (k x) ^ 2
      rw [Fin.sum_univ_three] at b; unfold tk; nlinarith only [a,b]) (sq_nonneg _)) K
  --> A : ∑ i ∈ image kv (range nb), (tk (i 0) (i 1) (i 2) - 37) * (∫ (x : V3), c3 i x * u x ∂m3u) ^ 2 ≤ 0.484 * ∑ i, ∫ (x : V3), v i x ^ 2 ∂m3u - 37 * ∫ (x : V3), u x ^ 2 ∂m3u
  rw [sum_image (kvI H)] at A
  --> A : ∑ x ∈ range nb, (tk (kv x 0) (kv x 1) (kv x 2) - 37) * (∫ (x_1 : V3), c3 (kv x) x_1 * u x_1 ∂m3u) ^ 2 ≤ …
  simp only [hc,sub_mul,sum_sub_distrib,← mul_sum] at A
  --> A : ∑ x ∈ range nb, tk (kv x 0) (kv x 1) (kv x 2) * c x ^ 2 - 37 * ∑ i ∈ range nb, c i ^ 2 ≤ …
  let z a := ∑ i ∈ range nb, vv a i*c i
  have B := (hi I).le ((((((hi (b2 cu).integrable_sq).mul 37).sub ((U c).mul 71.6)).add ((tpW H c c).mul 1281.64)).sub ((HI.sum (range 24) fun a _ => (U (rr a)).mul (z a)).mul 2)).add (((HI.sum (range 24) fun a _ => ((tpW H c (rr a)).cg (g := fun x => tp (rr a) x*(tp c x*Wf x)) (b := ∑ i ∈ range nb, ZR a i*c i) (fun _ => by ring) (sum_congr rfl fun _ _ => mul_comm _ _)).mul (z a)).mul 71.6).add (HI.bil (a := RZ) (range 24) z z fun a _ b _ => tpW H (rr a) (rr b)))) (bxA.mono fun x p => (G x p).trans (by
    --> x : V3;  p : x ∈ bx
    --> ⊢ UU (cix (x 0)) (cix (x 1)) (cix (x 2)) * u x ^ 2 ≤ 37 * u x ^ 2 - 71.6 * (tp c x * u x) + 1281.64 * (tp c x * (tp c x * Wf x)) - 2 * ∑ i ∈ range 24, z i * (tp (rr i) x * u x) + (71.6 * ∑ i ∈ range 24, z i * (tp (rr i) x * (tp c x * Wf x)) + ∑ i ∈ range 24, z i * ∑ j ∈ range 24, z j * (tp (rr i) x * (tp (rr j) x * Wf x)))
    have l i := cixL H (p i trivial)
    --> l : ∀ (i : Fin 3), cix (x i) < 680
    have w := ul _ (l 0) _ (l 1) _ (l 2)
    --> w : 0 < WT (cix (x 0)) (cix (x 1)) (cix (x 2))
    rw [bil]; simp only [← mul_assoc,← sum_mul]
    --> ⊢ … ≤ 37 * u x ^ 2 - 71.6 * tp c x * u x + 1281.64 * tp c x * tp c x * Wf x - (2 * ∑ i ∈ range 24, z i * tp (rr i) x) * u x + ((71.6 * ∑ i ∈ range 24, z i * tp (rr i) x) * tp c x * Wf x + ((∑ i ∈ range 24, z i * tp (rr i) x) * ∑ i ∈ range 24, z i * tp (rr i) x) * Wf x)
    generalize ∑ a ∈ range 24, z a*tp (rr a) x = s
    --> s : ℝ  ⊢ … ≤ … - 2 * s * u x + (71.6 * s * tp c x * Wf x + s * s * Wf x)
    simp only [Wf,WT] at w ⊢; generalize UU _ _ _ = t at w ⊢
    --> t : ℝ;  w : 0 < 1 / (37 - t)
    --> ⊢ t * u x ^ 2 ≤ 37 * u x ^ 2 - 71.6 * tp c x * u x + 1281.64 * tp c x * tp c x * (1 / (37 - t)) - 2 * s * u x + (71.6 * s * tp c x * (1 / (37 - t)) + s * s * (1 / (37 - t)))
    rw [one_div_pos] at w
    --> w : 0 < 37 - t
    have : 0 ≤ ((37-t)*u x-35.8*tp c x-s)^2/(37-t) := by positivity
    rw [← sub_nonneg]; refine this.trans_eq ?_; field_simp; /-> ⊢ ((37 - t) * u x - 35.8 * tp c x - s) ^ 2 = (37 - t) * u x * (37 * u x - tp c x * 71.6) + tp c x ^ 2 * 1281.64 - (37 - t) * u x * s * 2 + s * (tp c x * 71.6 + s) - t * (37 - t) * u x ^ 2 -/ ring))
  --> B : ∫ (x : V3), g x ∂m3u ≤ 37 * ∫ (x : V3), u x ^ 2 ∂m3u - 71.6 * ∑ x ∈ range nb, c x * c x + 1281.64 * ∑ i ∈ range nb, c i * ∑ j ∈ range nb, c j * MT i j - 2 * ∑ i ∈ range 24, z i * ∑ x ∈ range nb, rr i x * c x + (71.6 * ∑ i ∈ range 24, z i * ∑ i_1 ∈ range nb, ZR i i_1 * c i_1 + ∑ i ∈ range 24, z i * ∑ j ∈ range 24, z j * RZ i j)
  have C := ps c
  simp only [mul_add,add_mul,mul_sub,sub_mul,sum_add_distrib,sum_sub_distrib,lowr] at C
  --> C : 0 ≤ ∑ x ∈ range nb, ∑ x_1 ∈ range nb, (c x * if x = x_1 then tk (kk x 0) (kk x 1) (kk x 2) + 34.6 else 0) * c x_1 - ∑ x ∈ range nb, ∑ x_1 ∈ range nb, c x * (1281.64 * MT x x_1) * c x_1 + ∑ a ∈ range 4, (∑ i ∈ range nb, dd a * ff a i * c i) * ∑ i ∈ range nb, ff a i * c i + ∑ a ∈ range 24, (∑ i ∈ range nb, vv a i * c i) * ∑ i ∈ range nb, YY a i * c i
  rw [sum_congr rfl (g := fun i => tk (kv i 0) (kv i 1) (kv i 2)*c i^2+34.6*c i^2) (fun i p => by simp [mem_range.1 p,kv]; ring),sum_add_distrib,← mul_sum] at C
  --> C : 0 ≤ ∑ x ∈ range nb, tk (kv x 0) (kv x 1) (kv x 2) * c x ^ 2 + 34.6 * ∑ i ∈ range nb, c i ^ 2 - … + … + …
  have e : 1281.64*∑ i ∈ range nb, c i*∑ j ∈ range nb, c j*MT i j = ∑ i ∈ range nb, ∑ j ∈ range nb, c i*(1281.64*MT i j)*c j := by simp only [mul_sum]; /-> ⊢ ∑ x ∈ range nb, ∑ i ∈ range nb, 1281.64 * (c x * (c i * MT x i)) = … -/ exact sum_congr rfl fun j _ => sum_congr rfl fun a _ => by ring
  have f a : (∑ i ∈ range nb, dd a*ff a i*c i)*(∑ i ∈ range nb, ff a i*c i) = dd a*(∑ i ∈ range nb, ff a i*c i)^2 := by simp only [mul_assoc,← mul_sum,sq]
  have y a : (∑ i ∈ range nb, vv a i*c i)*(∑ i ∈ range nb, YY a i*c i) = 2*(z a*∑ i ∈ range nb, rr a i*c i)-71.6*(z a*∑ i ∈ range nb, ZR a i*c i)-z a*∑ b ∈ range 24, z b*RZ a b := by
    simp only [YY,sub_mul,sum_sub_distrib,sum_mul (range 24),mul_assoc]; rw [sum_comm]; simp only [← mul_sum,z]; simp only [mul_comm (RZ a _)]; /-> ⊢ (∑ i ∈ range nb, vv a i * c i) * (2 * ∑ i ∈ range nb, rr a i * c i - 71.6 * ∑ i ∈ range nb, ZR a i * c i - ∑ x ∈ range 24, (∑ i ∈ range nb, vv x i * c i) * RZ a x) = 2 * ((∑ i ∈ range nb, vv a i * c i) * ∑ i ∈ range nb, rr a i * c i) - 71.6 * ((∑ i ∈ range nb, vv a i * c i) * ∑ i ∈ range nb, ZR a i * c i) - (∑ i ∈ range nb, vv a i * c i) * ∑ x ∈ range 24, (∑ i ∈ range nb, vv x i * c i) * RZ a x -/ ring
  simp only [f,y,sum_sub_distrib,← mul_sum] at C
  --> C : 0 ≤ … + ∑ x ∈ range 4, dd x * (∑ i ∈ range nb, ff x i * c i) ^ 2 + (2 * ∑ i ∈ range 24, z i * ∑ i_1 ∈ range nb, rr i i_1 * c i_1 - 71.6 * ∑ i ∈ range 24, z i * ∑ i_1 ∈ range nb, ZR i i_1 * c i_1 - ∑ x ∈ range 24, z x * ∑ b ∈ range 24, z b * RZ x b)
  simp only [← sq] at B
  --> B : ∫ (x : V3), g x ∂m3u ≤ 37 * ∫ (x : V3), u x ^ 2 ∂m3u - 71.6 * ∑ x ∈ range nb, c x ^ 2 + … - … + …
  simp only [(U _).2]; /-> ⊢ ∫ (x : V3), g x ∂m3u ≤ … + ∑ x ∈ range 4, dd x * (∑ x_1 ∈ range nb, ff x x_1 * c x_1) ^ 2 -/ linarith only [A,B,C,e]

end SB
section SC
def G (a : ℝ) (P x : Space) := exp (-a*‖x-P‖^2)
lemma Gp (a P x) : 0<G a P x := exp_pos _
lemma dsq (x y : Space) : ‖x-y‖^2=∑ i, (x i-y i)^2 := nsq _
@[fun_prop] lemma GC (a P) : Continuous (G a P) := by unfold G; fun_prop
lemma GI {a} (h : 0<a) (P) : HI volume (G a P) (√(π/a)^3) := by
  have A := (HI.pi (n := 3) fun i => (show HI volume (fun x : ℝ => exp (-a*(x-P i)^2)) √(π/a) from
    ⟨(integrable_exp_neg_mul_sq h).comp_sub_right _, (integral_sub_right_eq_self (fun x => exp (-a*x^2)) _).trans (integral_gaussian a)⟩)).comp (EuclideanSpace.volume_preserving_symm_measurableEquiv_toLp (Fin 3))
  exact A.cg (fun x => by rw [G,dsq,mul_sum,exp_sum]; rfl) (by simp)
def cen (a b : ℝ) (P Q : Space) : Space := .toLp 2 fun d => (a*P d+b*Q d)/(a+b)
lemma GG {a b} (h : 0<a+b) (P Q x) : G a P x*G b Q x=G (a*b/(a+b)) Q P*G (a+b) (cen a b P Q) x := by
  simp only [G,← exp_add,dsq,mul_sum,← sum_add_distrib,cen]; congr 1; refine sum_congr rfl fun i _ => ?_; field_simp; ring
lemma Gs (a P Q) : G a P Q=G a Q P := by rw [G,G,norm_sub_rev]
lemma GGI {a b} (h : 0<a+b) (P Q) : HI volume (fun x => G a P x*G b Q x) (G (a*b/(a+b)) Q P*√(π/(a+b))^3) :=
  ((GI h _).mul _).cg (fun x => (GG h P Q x).symm) rfl
lemma boI {q : ℝ} (h : 0<q) (P Q) : HI (volume.restrict (Set.Ioi 0)) (fun t : ℝ => G (q*t^2/(q+t^2)) Q P*√(q/(q+t^2))^3) (√q*boys 0 (q*‖P-Q‖^2)) := by
  let f (u : ℝ) := exp (-(q*‖P-Q‖^2)*u^2)
  have c : Continuous f := by fun_prop
  have D u := (c.integral_hasStrictDerivAt 0 u).hasDerivAt
  --> D : ∀ (u : ℝ), HasDerivAt (fun u => ∫ (x : ℝ) in 0..u, f x) (f u) u
  have d (t : ℝ) : HasDerivAt (fun t => √q*∫ u in 0..t/√(q+t^2), f u) (G (q*t^2/(q+t^2)) Q P*√(q/(q+t^2))^3) t := by
    have p : 0<q+t^2 := by positivity
    have s := sqrt_pos.2 p
    --> s : 0 < √(q + t ^ 2)
    refine (((D _).comp t ((hasDerivAt_id' t).fun_div (((hasDerivAt_pow 2 t).const_add q).sqrt p.ne') s.ne')).const_mul √q).congr_deriv ?_
    --> ⊢ √q * (f (t / √(q + t ^ 2)) * ((1 * √(q + t ^ 2) - t * (↑2 * t ^ (2 - 1) / (2 * √(q + t ^ 2)))) / √(q + t ^ 2) ^ 2)) = G (q * t ^ 2 / (q + t ^ 2)) Q P * √(q / (q + t ^ 2)) ^ 3
    have : f (t/√(q+t^2))=G (q*t^2/(q+t^2)) Q P := by simp only [f,G,div_pow,sq_sqrt p.le]; congr 1; /-> ⊢ -(q * ‖P - Q‖ ^ 2) * (t ^ 2 / (q + t ^ 2)) = -(q * t ^ 2 / (q + t ^ 2)) * ‖P - Q‖ ^ 2 -/ ring
    rw [this,sqrt_div h.le]; generalize G _ _ _ = z; norm_num; field_simp; rw [sq_sqrt p.le,sq_sqrt h.le]; /-> z : ℝ  ⊢ z * (q + t ^ 2 - t ^ 2) = q * z -/ ring
  have l : Filter.Tendsto (fun t : ℝ => t/√(q+t^2)) .atTop (nhds 1) := by
    have := (((tendsto_const_nhds (x := q)).div_atTop (Filter.tendsto_atTop_add_const_left _ q (Filter.tendsto_pow_atTop two_ne_zero))).const_sub 1).sqrt
    --> this : Filter.Tendsto (fun x => √(1 - q / (q + x ^ 2))) Filter.atTop (nhds √(1 - 0))
    rw [sub_zero,sqrt_one] at this
    --> this : Filter.Tendsto (fun x => √(1 - q / (q + x ^ 2))) Filter.atTop (nhds 1)
    refine this.congr' ?_; filter_upwards [Filter.eventually_gt_atTop 0] with t p
    --> t : ℝ;  p : 0 < t  ⊢ √(1 - q / (q + t ^ 2)) = t / √(q + t ^ 2)
    rw [one_sub_div (by positivity),add_sub_cancel_left,sqrt_div (sq_nonneg _),sqrt_sq p.le]
  have L := ((D 1).continuousAt.tendsto.comp l).const_mul √q
  --> L : Filter.Tendsto (fun x => √q * ((fun u => ∫ (x : ℝ) in 0..u, f x) ∘ fun t => t / √(q + t ^ 2)) x) Filter.atTop (nhds (√q * ∫ (x : ℝ) in 0..1, f x))
  have I := integrableOn_Ioi_deriv_of_nonneg' (a := 0) (fun t _ => d t) (fun t _ => by unfold G; positivity) L
  --> I : IntegrableOn (fun t => G (q * t ^ 2 / (q + t ^ 2)) Q P * √(q / (q + t ^ 2)) ^ 3) (Set.Ioi 0) volume
  exact ⟨I,(integral_Ioi_of_hasDerivAt_of_tendsto' (fun t _ => d t) I L).trans (by simp [boys,f])⟩
lemma coul {X} [MeasurableSpace X] {μ : Measure X} [SigmaFinite μ] {w r : X → ℝ} (mw : Measurable w) (mr : Measurable r) (p : ∀ x, 0 ≤ w x) (z : ∀ᵐ x ∂μ, 0<r x) {q S P Q} (h : 0<q)
    (k : ∀ t, 0 ≤ t → HI μ (fun x => w x*exp (-t*r x^2)) (S*(G (q*t/(q+t)) Q P*√(q/(q+t))^3))) : HI μ (fun x => 1/r x*w x) (S*bo q (‖P-Q‖^2)) := by
  have B := (boI h P Q).mul S
  --> B : HI (volume.restrict (Set.Ioi 0)) (fun x => S * (G (q * x ^ 2 / (q + x ^ 2)) Q P * √(q / (q + x ^ 2)) ^ 3)) (S * (√q * boys 0 (q * ‖P - Q‖ ^ 2)))
  have K (t : ℝ) := k (t^2) (sq_nonneg t)
  --> K : ∀ (t : ℝ), HI μ (fun x => w x * rexp (-t ^ 2 * r x ^ 2)) (S * (G (q * t ^ 2 / (q + t ^ 2)) Q P * √(q / (q + t ^ 2)) ^ 3))
  have I : Integrable (Function.uncurry fun (t : ℝ) x => w x*exp (-t^2*r x^2)) ((volume.restrict (Set.Ioi 0)).prod μ) := by
    refine (integrable_prod_iff (Measurable.aestronglyMeasurable (by fun_prop))).2 ⟨.of_forall fun t => (K t).1,?_⟩
    --> ⊢ Integrable (fun x => ∫ (y : X), ‖Function.uncurry (fun t x => w x * rexp (-t ^ 2 * r x ^ 2)) (x, y)‖ ∂μ) (volume.restrict (Set.Ioi 0))
    simpa only [Function.uncurry,norm_mul,norm_of_nonneg (p _),norm_of_nonneg (exp_nonneg _),(K _).2] using B.1
  have J := integral_integral_swap I
  --> J : ∫ (x : ℝ) in Set.Ioi 0, ∫ (y : X), w y * rexp (-x ^ 2 * r y ^ 2) ∂μ = ∫ (y : X), ∫ (x : ℝ) in Set.Ioi 0, w y * rexp (-x ^ 2 * r y ^ 2) ∂μ
  simp only [(K _).2,B.2] at J
  --> J : S * (√q * boys 0 (q * ‖P - Q‖ ^ 2)) = ∫ (y : X), ∫ (x : ℝ) in Set.Ioi 0, w y * rexp (-x ^ 2 * r y ^ 2) ∂μ
  have A := HI.mul ⟨I.integral_prod_right,J.symm⟩ (2/√π)
  --> A : HI μ (fun x => 2 / √π * ∫ (x_1 : ℝ) in Set.Ioi 0, Function.uncurry (fun t x => w x * rexp (-t ^ 2 * r x ^ 2)) (x_1, x)) (2 / √π * (S * (√q * boys 0 (q * ‖P - Q‖ ^ 2))))
  have e : (fun x => 2/√π*∫ t in Set.Ioi (0:ℝ), w x*exp (-t^2*r x^2)) =ᵐ[μ] fun x => 1/r x*w x := z.mono fun x p => by
    --> x : X;  p : 0 < r x
    --> ⊢ (fun x => 2 / √π * ∫ (t : ℝ) in Set.Ioi 0, w x * rexp (-t ^ 2 * r x ^ 2)) x = (fun x => 1 / r x * w x) x
    simp only [show ∀ t : ℝ, -t^2*r x^2 = -r x^2*t^2 from fun _ => by ring]
    --> ⊢ 2 / √π * ∫ (t : ℝ) in Set.Ioi 0, w x * rexp (-r x ^ 2 * t ^ 2) = 1 / r x * w x
    rw [integral_const_mul,integral_gaussian_Ioi,sqrt_div pi_pos.le,sqrt_sq p.le]; /-> ⊢ 2 / √π * (w x * (√π / r x / 2)) = 1 / r x * w x -/ field_simp
  exact ⟨A.1.congr e,((integral_congr_ae e).symm.trans A.2).trans (by unfold bo; /-> ⊢ 2 / √π * (S * (√q * boys 0 (q * ‖P - Q‖ ^ 2))) = S * (2 * √q / √π * boys 0 (q * ‖P - Q‖ ^ 2)) -/ ring)⟩
lemma ane (Q : Space) : ∀ᵐ x, 0<‖x-Q‖ := by simp [ae_iff,sub_eq_zero]
lemma pne {i j : Fin 4} (h : i≠j) : ∀ᵐ x : Cf, 0<‖x i-x j‖ := …  -- left out, as it's much like another proof
lemma GV {a} (h : 0<a) (P Q) : HI volume (fun x => 1/‖x-Q‖*G a P x) (√(π/a)^3*bo a (‖P-Q‖^2)) :=
  coul (by fun_prop) (by fun_prop) (fun _ => (Gp ..).le) (ane Q) h fun t p => (GGI (a := a) (b := t) (by positivity) P Q).cg (fun _ => rfl) (by
    --> ⊢ G (a * t / (a + t)) Q P * √(π / (a + t)) ^ 3 = √(π / a) ^ 3 * (G (a * t / (a + t)) Q P * √(a / (a + t)) ^ 3)
    simp only [sqrt_div pi_pos.le,sqrt_div h.le]; /-> ⊢ G (a * t / (a + t)) Q P * (√π / √(a + t)) ^ 3 = (√π / √a) ^ 3 * (G (a * t / (a + t)) Q P * (√a / √(a + t)) ^ 3) -/ field_simp)
lemma p1 {n} (i : Fin n) (v : ℝ) (s : Fin n → ℝ) : ∏ k, (if k=i then v else s k) = v*∏ k, if k=i then 1 else s k := by
  simp [prod_ite,filter_eq']
lemma pi1 {n} {f : Fin n → Space → ℝ} {s : Fin n → ℝ} (h : ∀ k, HI volume (f k) (s k)) (i) {g v} (k : HI volume g v) :
    HI volume (fun x : Fin n → Space => g (x i)*∏ k, if k=i then 1 else f k (x k)) (v*∏ k, if k=i then 1 else s k) :=
  (HI.pi (μ := volume) (f := fun k x => if k=i then g x else f k x) (a := fun k => if k=i then v else s k) fun j => by split_ifs; exacts [k,h j]).cg (fun x => by rw [← p1]; exact prod_congr rfl fun j _ => by grind) (p1 ..)
lemma pi1' {n} {f : Fin n → Space → ℝ} {s : Fin n → ℝ} (h : ∀ k, HI volume (f k) (s k)) (i) {g : Space → ℝ} {v} (k : HI volume (fun x => g x*f i x) v) :
    HI volume (fun x : Fin n → Space => g (x i)*∏ k, f k (x k)) (v*∏ k, if k=i then 1 else s k) :=
  (pi1 h i k).cg (fun x => by rw [mul_assoc,← p1]; congr 1; exact prod_congr rfl fun j _ => by grind) rfl
lemma GW {a : Fin 4 → ℝ} (h : ∀ i, 0<a i) (P : Cf) {i j} (n : i≠j) : HI volume (fun x : Cf => 1/‖x i-x j‖*∏ k, G (a k) (P k) (x k)) ((∏ k, √(π/a k)^3)*bo (a i*a j/(a i+a j)) (‖P i-P j‖^2)) := by
  have hi' := h i
  --> hi' : 0 < a i
  have hj := h j
  --> hj : 0 < a j
  refine coul (by fun_prop) (by fun_prop) (fun _ => by unfold G; positivity) (pne n) (by positivity) fun t p => ?_
  --> t : ℝ;  p : 0 ≤ t
  --> ⊢ HI volume (fun x => (∏ k, G (a k) (P k) (x k)) * rexp (-t * ‖x i - x j‖ ^ 2)) ((∏ k, √(π / a k) ^ 3) * (G (a i * a j / (a i + a j) * t / (a i * a j / (a i + a j) + t)) (P j) (P i) * √(a i * a j / (a i + a j) / (a i * a j / (a i + a j) + t)) ^ 3))
  have I : Integrable (fun x : Cf => (∏ k, G (a k) (P k) (x k))*G t (x j) (x i)) :=
    (HI.pi fun k => GI (h k) (P k)).1.mul_bdd (c := 1) (by unfold G; fun_prop) (.of_forall fun x => by simp [G]; /-> x : Cf  ⊢ 0 ≤ t * ‖x i - x j‖ ^ 2 -/ positivity)
  refine ⟨I,((hi I).sl i).2.symm.trans ?_⟩
  --> ⊢ (∫ (x : Fin 3 → Space), (fun y => ∫ (x : Space), (∏ k, G (a k) (P k) (ins i x y k)) * G t (ins i x y j) (ins i x y i)) x ∂Measure.pi fun x => volume) = (∏ k, √(π / a k) ^ 3) * …
  obtain ⟨l,rfl⟩ := Fin.exists_succAbove_eq n.symm
  --> l : Fin 3;  n : i ≠ i.succAbove l;  hj : 0 < a (i.succAbove l)
  --> I : Integrable (fun x => (∏ k, G (a k) (P k) (x k)) * G t (x (i.succAbove l)) (x i)) volume  ⊢ (long)
  have A := (pi1' (fun k => GI (h (i.succAbove k)) (P (i.succAbove k))) l (GGI (a := a i*t/(a i+t)) (by positivity) (P i) _)).mul (√(π/(a i+t))^3)
  --> A : HI volume (fun x => √(π / (a i + t)) ^ 3 * (G (a i * t / (a i + t)) (P i) (x l) * ∏ k, G (a (i.succAbove k)) (P (i.succAbove k)) (x k))) (√(π / (a i + t)) ^ 3 * (G (a i * t / (a i + t) * a (i.succAbove l) / (a i * t / (a i + t) + a (i.succAbove l))) (P (i.succAbove l)) (P i) * √(π / (a i * t / (a i + t) + a (i.succAbove l))) ^ 3 * ∏ k, if k = l then 1 else √(π / a (i.succAbove k)) ^ 3))
  --> ⊢ (long)
  refine (A.cg (fun y => ?_) ?_).2
  --> y : Fin 3 → Space
  --> ⊢ √(π / (a i + t)) ^ 3 * (G (a i * t / (a i + t)) (P i) (y l) * ∏ k, G (a (i.succAbove k)) (P (i.succAbove k)) (y k)) = ∫ (x : Space), (∏ k, G (a k) (P k) (ins i x y k)) * G t (ins i x y (i.succAbove l)) (ins i x y i)
  · simp only [Fin.prod_univ_succAbove _ i,ins,Fin.insertNth_apply_same,Fin.insertNth_apply_succAbove]
    --> ⊢ … = ∫ (x : Space), (G (a i) (P i) x * ∏ k, G (a (i.succAbove k)) (P (i.succAbove k)) (y k)) * G t (y l) x
    simp only [mul_right_comm (G (a i) _ _)]
    --> ⊢ … = ∫ (x : Space), G (a i) (P i) x * G t (y l) x * …
    rw [integral_mul_const,(GGI (by positivity) _ _).2,Gs _ (y l)]; /-> ⊢ … = G (a i * t / (a i + t)) (P i) (y l) * √(π / (a i + t)) ^ 3 * … -/ ring
  · have e := p1 l (√(π/a (i.succAbove l))^3) fun k => √(π/a (i.succAbove k))^3
    --> e : (∏ k, if k = l then √(π / a (i.succAbove l)) ^ 3 else √(π / a (i.succAbove k)) ^ 3) = √(π / a (i.succAbove l)) ^ 3 * ∏ k, if k = l then 1 else √(π / a (i.succAbove k)) ^ 3
    --> ⊢ (long)
    rw [prod_congr rfl (g := fun k => √(π/a (i.succAbove k))^3) (fun k _ => by split_ifs with e <;> simp only [e])] at e
    --> e : ∏ k, √(π / a (i.succAbove k)) ^ 3 = …  ⊢ (long)
    rw [Fin.prod_univ_succAbove _ i,e]
    generalize (∏ k : Fin 3, if k=l then 1 else √(π/a (i.succAbove k))^3) = z
    --> z : ℝ  ⊢ (long)
    generalize a (i.succAbove l)=b at hj
    --> b : ℝ;  hj : 0 < b
    --> ⊢ √(π / (a i + t)) ^ 3 * (G (a i * t / (a i + t) * b / (a i * t / (a i + t) + b)) (P (i.succAbove l)) (P i) * √(π / (a i * t / (a i + t) + b)) ^ 3 * z) = √(π / a i) ^ 3 * (√(π / b) ^ 3 * z) * (G (a i * b / (a i + b) * t / (a i * b / (a i + b) + t)) (P (i.succAbove l)) (P i) * √(a i * b / (a i + b) / (a i * b / (a i + b) + t)) ^ 3)
    generalize a i=c at hi'
    --> c : ℝ;  hi' : 0 < c
    --> ⊢ √(π / (c + t)) ^ 3 * (G (c * t / (c + t) * b / (c * t / (c + t) + b)) (P (i.succAbove l)) (P i) * √(π / (c * t / (c + t) + b)) ^ 3 * z) = √(π / c) ^ 3 * (√(π / b) ^ 3 * z) * (G (c * b / (c + b) * t / (c * b / (c + b) + t)) (P (i.succAbove l)) (P i) * √(c * b / (c + b) / (c * b / (c + b) + t)) ^ 3)
    have e1 : c*t/(c+t)*b/(c*t/(c+t)+b)=c*b/(c+b)*t/(c*b/(c+b)+t) := by field_simp; /-> ⊢ t * (c * b + t * (c + b)) = t * (c * t + (c + t) * b) -/ ring
    have e2 : (√(π/(c+t))*√(π/(c*t/(c+t)+b)))^3=(√(π/c)*√(π/b)*√(c*b/(c+b)/(c*b/(c+b)+t)))^3 := by
      rw [← sqrt_mul (by positivity),← sqrt_mul (by positivity),← sqrt_mul (by positivity)]; congr 2; field_simp; /-> ⊢ c * b + t * (c + b) = c * t + (c + t) * b -/ ring
    rw [e1]; generalize G _ _ _ = g; /-> g : ℝ  ⊢ √(π / (c + t)) ^ 3 * (g * √(π / (c * t / (c + t) + b)) ^ 3 * z) = √(π / c) ^ 3 * (√(π / b) ^ 3 * z) * (g * …) -/ linear_combination g*z*e2
def pt (f : ℕ → ℝ) : Space := .toLp 2 fun d => f d
def gg (i) := G (ga i) (pt (gp i))
def gd (d : Fin 3) (i) (x : Space) := -2*ga i*(x d-gp i d)*gg i x
lemma mom1 {a : ℝ} (h : 0<a) (p u v : ℝ) : HI volume (fun x => (x-u)*(x-v)*exp (-a*(x-p)^2)) ((1/(2*a)+(p-u)*(p-v))*√(π/a)) := by
  have A : HI volume _ _ := ⟨integrable_exp_neg_mul_sq h,integral_gaussian a⟩
  --> A : HI volume (fun x => rexp (-a * x ^ 2)) √(π / a)
  have B := hi (integrable_mul_exp_neg_mul_sq h)
  --> B : HI volume (fun x => x * rexp (-a * x ^ 2)) (∫ (x : ℝ), x * rexp (-a * x ^ 2))
  have C := hi (integrable_rpow_mul_exp_neg_mul_sq h (s := 2) (by norm_num))
  --> C : HI volume (fun x => x ^ 2 * rexp (-a * x ^ 2)) (∫ (x : ℝ), x ^ 2 * rexp (-a * x ^ 2))
  simp only [rpow_two] at C
  let c := 2*p-u-v
  have I := (A.sub ((C.add (B.mul c)).mul (2*a))).1
  --> I : Integrable (fun x => rexp (-a * x ^ 2) - 2 * a * (x ^ 2 * rexp (-a * x ^ 2) + c * (x * rexp (-a * x ^ 2)))) volume
  have Z := integral_eq_zero_of_hasDerivAt_of_integrable (fun x => by
    --> x : ℝ
    --> ⊢ HasDerivAt (fun x => x * rexp (-a * x ^ 2) + c * rexp (-a * x ^ 2)) (rexp (-a * x ^ 2) - 2 * a * (x ^ 2 * rexp (-a * x ^ 2) + c * (x * rexp (-a * x ^ 2)))) x
    have d := ((hasDerivAt_pow 2 x).const_mul (-a)).exp
    --> d : HasDerivAt (fun x => rexp (-a * x ^ 2)) (rexp (-a * x ^ 2) * (-a * (↑2 * x ^ (2 - 1)))) x
    exact (((hasDerivAt_id' x).fun_mul d).fun_add (d.const_mul c)).congr_deriv (by norm_num; ring)) I (B.add (A.mul c)).1
  --> Z : ∫ (x : ℝ), rexp (-a * x ^ 2) - 2 * a * (x ^ 2 * rexp (-a * x ^ 2) + c * (x * rexp (-a * x ^ 2))) = 0
  have K := (A.mul (1/(2*a)+(p-u)*(p-v))).sub (HI.mul ⟨I,Z⟩ (1/(2*a)))
  --> K : HI volume (fun x => (1 / (2 * a) + (p - u) * (p - v)) * rexp (-a * x ^ 2) - 1 / (2 * a) * (rexp (-a * x ^ 2) - 2 * a * (x ^ 2 * rexp (-a * x ^ 2) + c * (x * rexp (-a * x ^ 2))))) ((1 / (2 * a) + (p - u) * (p - v)) * √(π / a) - 1 / (2 * a) * 0)
  have T {f : ℝ → ℝ} {b} (k : HI volume f b) : HI volume (fun x => f (x-p)) b := ⟨k.1.comp_sub_right p,(integral_sub_right_eq_self f p).trans k.2⟩
  exact (T K).cg (fun x => by simp only [c]; field_simp; ring) (by ring)
lemma mom3 {a : ℝ} (h : 0<a) (P : Space) (d) (u v : ℝ) : HI volume (fun x : Space => (x d-u)*(x d-v)*G a P x) ((1/(2*a)+(P d-u)*(P d-v))*√(π/a)^3) := by
  have A := (HI.pi (n := 3) fun i => (show HI volume (fun x : ℝ => (if i=d then (x-u)*(x-v) else 1)*exp (-a*(x-P i)^2)) ((if i=d then 1/(2*a)+(P i-u)*(P i-v) else 1)*√(π/a)) by
    split_ifs
    --> h✝ : i = d
    --> ⊢ HI volume (fun x => (x - u) * (x - v) * rexp (-a * (x - P.ofLp i) ^ 2)) ((1 / (2 * a) + (P.ofLp i - u) * (P.ofLp i - v)) * √(π / a))
    · exact mom1 h ..
    --> h✝ : ¬i = d  ⊢ HI volume (fun x => 1 * rexp (-a * (x - P.ofLp i) ^ 2)) (1 * √(π / a))
    simp only [one_mul]
    --> ⊢ HI volume (fun x => rexp (-a * (x - P.ofLp i) ^ 2)) √(π / a)
    exact ⟨(integrable_exp_neg_mul_sq h).comp_sub_right _, (integral_sub_right_eq_self (fun x => exp (-a*x^2)) _).trans (integral_gaussian a)⟩)).comp (EuclideanSpace.volume_preserving_symm_measurableEquiv_toLp (Fin 3))
  --> A : HI volume (fun y => ∏ i, (if i = d then ((MeasurableEquiv.toLp 2 (Fin 3 → ℝ)).symm y i - u) * ((MeasurableEquiv.toLp 2 (Fin 3 → ℝ)).symm y i - v) else 1) * rexp (-a * ((MeasurableEquiv.toLp 2 (Fin 3 → ℝ)).symm y i - P.ofLp i) ^ 2)) (∏ i, (if i = d then 1 / (2 * a) + (P.ofLp i - u) * (P.ofLp i - v) else 1) * √(π / a))
  simp only [prod_mul_distrib,prod_ite_eq',mem_univ,if_true] at A
  --> A : HI volume (fun y => (… y d - u) * (… y d - v) * ∏ x, rexp (-a * (… y x - P.ofLp x) ^ 2)) ((1 / (2 * a) + (P.ofLp d - u) * (P.ofLp d - v)) * ∏ x, √(π / a))
  exact A.cg (fun x => by rw [G,dsq,mul_sum,exp_sum]; rfl) (by simp)
def gK (i j) := G (ga i*ga j/pe i j) (pt (gp j)) (pt (gp i))
lemma gSE (i j) : gS i j=gK i j*√(π/pe i j)^3 := by rw [gS,gK,G,dsq,sum_range]; /-> ⊢ rexp (-(ga i * ga j / pe i j) * ∑ i_1, (gp i ↑i_1 - gp j ↑i_1) ^ 2) * √(π / pe i j) ^ 3 = rexp (-(ga i * ga j / pe i j) * ∑ i_1, ((pt (gp i)).ofLp i_1 - (pt (gp j)).ofLp i_1) ^ 2) * √(π / pe i j) ^ 3 -/ rfl
section
variable (H : Facts) {i j : ℕ} (p : i ∈ range ng) (q : j ∈ range ng)
include H p q
lemma peP : 0<pe i j := add_pos (H.1 i (mem_range.1 p)) (H.1 j (mem_range.1 q))
lemma ggE (x) : gg i x*gg j x=gK i j*G (pe i j) (pt (pc i j)) x := GG (peP H p q) ..
lemma gSI : HI volume (fun x => gg i x*gg j x) (gS i j) := ((GI (peP H p q) _).mul _).cg (fun x => (ggE H p q x).symm) (gSE i j).symm
lemma gHI : HI volume (fun x => 1/2*∑ d, gd d i x*gd d j x-∑ a ∈ range 6, 1/‖x-pt (nu a)‖*(gg i x*gg j x)) (gH i j) := by
  refine HI.sub ?_ (HI.sum _ fun a _ => ?_)
  --> ⊢ HI volume (fun x => 1 / 2 * ∑ d, gd d i x * gd d j x) (gT i j)
  · rw [gT,sum_range]; simp only [mul_sum]
    --> ⊢ HI volume (fun x => ∑ i_1, 1 / 2 * (gd i_1 i x * gd i_1 j x)) (∑ i_1, 2 * ga i * ga j * gS i j * (1 / (2 * pe i j) + (pc i j ↑i_1 - gp i ↑i_1) * (pc i j ↑i_1 - gp j ↑i_1)))
    refine HI.sum _ fun d _ => ((mom3 (peP H p q) (pt (pc i j)) d (gp i d) (gp j d)).mul (2*ga i*ga j*gK i j)).cg (fun x => ?_) (by simp only [gSE,pt]; /-> d : Fin 3;  x✝ : d ∈ univ  ⊢ 2 * ga i * ga j * gK i j * ((1 / (2 * pe i j) + (pc i j ↑d - gp i ↑d) * (pc i j ↑d - gp j ↑d)) * √(π / pe i j) ^ 3) = 2 * ga i * ga j * (gK i j * √(π / pe i j) ^ 3) * (1 / (2 * pe i j) + (pc i j ↑d - gp i ↑d) * (pc i j ↑d - gp j ↑d)) -/ ring)
    --> d : Fin 3;  x✝ : d ∈ univ;  x : Space
    --> ⊢ 2 * ga i * ga j * gK i j * ((x.ofLp d - gp i ↑d) * (x.ofLp d - gp j ↑d) * G (pe i j) (pt (pc i j)) x) = 1 / 2 * (gd d i x * gd d j x)
    unfold gd; /-> ⊢ … = 1 / 2 * (-2 * ga i * (x.ofLp d - gp i ↑d) * gg i x * (-2 * ga j * (x.ofLp d - gp j ↑d) * gg j x)) -/ linear_combination -2*ga i*ga j*(x d-gp i d)*(x d-gp j d)*ggE H p q x
  --> a : ℕ;  x✝ : a ∈ range 6
  --> ⊢ HI volume (fun x => …) (gS i j * bo (pe i j) (∑ d ∈ range 3, (pc i j d - nu a d) ^ 2))
  · exact ((GV (peP H p q) (pt (pc i j)) (pt (nu a))).mul (gK i j)).cg (fun x => by rw [ggE H p q]; ring) (by rw [gSE,dsq,sum_range,mul_assoc]; /-> ⊢ gK i j * (√(π / pe i j) ^ 3 * bo (pe i j) (∑ i_1, ((pt (pc i j)).ofLp i_1 - (pt (nu a)).ofLp i_1) ^ 2)) = gK i j * (√(π / pe i j) ^ 3 * bo (pe i j) (∑ i_1, (pc i j ↑i_1 - nu a ↑i_1) ^ 2)) -/ rfl)
end

end SC
section SD
def ob (a x) := ∑ i ∈ range ng, oc a i*gg i x
def od (d a x) := ∑ i ∈ range ng, oc a i*gd d i x
def Vn (x : Space) := ∑ a ∈ range 6, 1/‖x-pt (nu a)‖
lemma oSI (H : Facts) (a b) : HI volume (fun x => ob a x*ob b x) (oS a b) :=
  (HI.bil _ (oc a) (oc b) fun _ p _ q => gSI H p q).cg (fun _ => bil ..) rfl
lemma oHI (H : Facts) (a b) : HI volume (fun x => 1/2*∑ d, od d a x*od d b x-Vn x*(ob a x*ob b x)) (oH a b) :=
  (HI.bil _ (oc a) (oc b) fun _ p _ q => gHI H p q).cg (fun x => by
    --> ⊢ ∑ i ∈ range ng, oc a i * ∑ j ∈ range ng, oc b j * (1 / 2 * ∑ d, gd d i x * gd d j x - ∑ a ∈ range 6, 1 / ‖x - pt (nu a)‖ * (gg i x * gg j x)) = 1 / 2 * ∑ d, od d a x * od d b x - Vn x * (ob a x * ob b x)
    simp only [← sum_mul,← Vn.eq_1]; simp only [Fin.sum_univ_three,od,ob,← bil]
    simp only [mul_sum,← sum_add_distrib,← sum_sub_distrib]
    exact sum_congr rfl fun _ _ => sum_congr rfl fun _ _ => by ring) rfl
lemma pex {ι} [DecidableEq ι] (s : Finset ι) (f : Fin 4 → ι → ℝ) (K : ι → ι → ℝ) {i j : Fin 4} (n : i≠j) :
    ∑ m ∈ Fintype.piFinset (fun _ => s), (∏ k, f k (m k))*K (m i) (m j) = (∑ a ∈ s, ∑ b ∈ s, f i a*f j b*K a b)*∏ k, if k=i ∨ k=j then 1 else ∑ a ∈ s, f k a := by
  trans ∑ a ∈ s, ∑ b ∈ s, (∏ k, ∑ c ∈ s, f k c*(if k=i then if c=a then 1 else 0 else 1)*(if k=j then if c=b then 1 else 0 else 1))*K a b
  --> ⊢ … = ∑ a ∈ s, ∑ b ∈ s, (∏ k, ∑ c ∈ s, (f k c * if k = i then if c = a then 1 else 0 else 1) * if k = j then if c = b then 1 else 0 else 1) * K a b
  · simp only [prod_univ_sum,prod_mul_distrib,prod_ite_eq',sum_mul]
    --> ⊢ … = ∑ x ∈ s, ∑ x_1 ∈ s, ∑ i_1 ∈ Fintype.piFinset fun x => s, (((∏ x, f x (i_1 x)) * if i ∈ univ then if i_1 i = x then 1 else 0 else 1) * if j ∈ univ then if i_1 j = x_1 then 1 else 0 else 1) * K x x_1
    simp only [sum_comm (t := Fintype.piFinset fun _ : Fin 4 => s)]
    --> ⊢ … = ∑ y ∈ Fintype.piFinset fun x => s, ∑ x ∈ s, ∑ x_1 ∈ s, (((∏ x, f x (y x)) * if i ∈ univ then if y i = x then 1 else 0 else 1) * if j ∈ univ then if y j = x_1 then 1 else 0 else 1) * K x x_1
    refine sum_congr rfl fun m p => ?_
    --> m : Fin 4 → ι;  p : m ∈ Fintype.piFinset fun x => s
    --> ⊢ (∏ k, f k (m k)) * K (m i) (m j) = ∑ x ∈ s, ∑ x_1 ∈ s, (((∏ x, f x (m x)) * if i ∈ univ then if m i = x then 1 else 0 else 1) * if j ∈ univ then if m j = x_1 then 1 else 0 else 1) * K x x_1
    simp [Fintype.mem_piFinset.1 p]
  --> ⊢ ∑ a ∈ s, ∑ b ∈ s, (∏ k, ∑ c ∈ s, (f k c * if k = i then if c = a then 1 else 0 else 1) * if k = j then if c = b then 1 else 0 else 1) * K a b = …
  · simp only [sum_mul]; refine sum_congr rfl fun a p => sum_congr rfl fun b q => ?_
    --> a : ι;  p : a ∈ s;  b : ι;  q : b ∈ s  ⊢ … = f i a * f j b * K a b * …
    rw [prod_congr rfl (g := fun k => (if k=i then f k a else 1)*(if k=j then f k b else 1)*if k=i ∨ k=j then 1 else ∑ a ∈ s, f k a) (fun k _ => by by_cases u : k=i; simp [u,n,p]; /-> k : Fin 4;  x✝ : k ∈ univ;  u : ¬k = i  ⊢ (∑ c ∈ s, …) = ((if k = i then f k a else 1) * if k = j then f k b else 1) * … -/ by_cases v : k=j <;> simp [u,v,q,n.symm])]
    --> ⊢ (∏ k, ((if k = i then f k a else 1) * if k = j then f k b else 1) * …) * K a b = f i a * f j b * K a b * ∏ k, if k = i ∨ k = j then 1 else ∑ a ∈ s, f k a
    simp only [prod_mul_distrib,prod_ite_eq',mem_univ,if_true]; /-> ⊢ (f i a * f j b * ∏ x, if x = i ∨ x = j then 1 else ∑ a ∈ s, f x a) * K a b = f i a * f j b * K a b * ∏ x, if x = i ∨ x = j then 1 else ∑ a ∈ s, f x a -/ ring
lemma oWI (H : Facts) (a b : Fin 4 → ℕ) {i j} (n : i≠j) : HI volume (fun x : Cf => 1/‖x i-x j‖*∏ k, ob (a k) (x k)*ob (b k) (x k)) (oW (a i) (b i) (a j) (b j)*∏ k, if k=i ∨ k=j then 1 else oS (a k) (b k)) := by
  let s := range ng ×ˢ range ng
  have A := HI.sum (Fintype.piFinset fun _ : Fin 4 => s) fun m p => (GW (fun k => have z := mem_product.1 (Fintype.mem_piFinset.1 p k); peP H z.1 z.2) (fun k => pt (pc (m k).1 (m k).2)) n).mul (∏ k, oc (a k) (m k).1*oc (b k) (m k).2*gK (m k).1 (m k).2)
  refine A.cg (fun x => ?_) ?_
  --> x : Cf
  --> ⊢ ∑ i_1 ∈ Fintype.piFinset fun x => s, (∏ k, oc (a k) (i_1 k).1 * oc (b k) (i_1 k).2 * gK (i_1 k).1 (i_1 k).2) * (1 / ‖x i - x j‖ * ∏ k, G (pe (i_1 k).1 (i_1 k).2) (pt (pc (i_1 k).1 (i_1 k).2)) (x k)) = …
  · have e a b x : ob a x*ob b x=∑ m ∈ s, oc a m.1*oc b m.2*gK m.1 m.2*G (pe m.1 m.2) (pt (pc m.1 m.2)) x := by
      rw [ob,ob,sum_mul_sum,sum_product]; /-> ⊢ ∑ i ∈ range ng, ∑ j ∈ range ng, oc a i * gg i x * (oc b j * gg j x) = ∑ x_1 ∈ range ng, ∑ y ∈ range ng, oc a (x_1, y).1 * oc b (x_1, y).2 * gK (x_1, y).1 (x_1, y).2 * G (pe (x_1, y).1 (x_1, y).2) (pt (pc (x_1, y).1 (x_1, y).2)) x -/ exact sum_congr rfl fun i p => sum_congr rfl fun j q => by linear_combination oc a i*oc b j*ggE H p q x
    simp only [e,prod_univ_sum,mul_sum]; refine sum_congr rfl fun m _ => ?_; simp only [prod_mul_distrib]; /-> m : Fin 4 → ℕ × ℕ;  x✝ : m ∈ Fintype.piFinset fun x => s  ⊢ (((∏ x, oc (a x) (m x).1) * ∏ x, oc (b x) (m x).2) * ∏ x, gK (m x).1 (m x).2) * (1 / ‖x i - x j‖ * ∏ k, G (pe (m k).1 (m k).2) (pt (pc (m k).1 (m k).2)) (x k)) = 1 / ‖x i - x j‖ * ((((∏ x, oc (a x) (m x).1) * ∏ x, oc (b x) (m x).2) * ∏ x, gK (m x).1 (m x).2) * ∏ k, G (pe (m k).1 (m k).2) (pt (pc (m k).1 (m k).2)) (x k)) -/ ring
  --> ⊢ ∑ i_1 ∈ Fintype.piFinset fun x => s, (∏ k, oc (a k) (i_1 k).1 * oc (b k) (i_1 k).2 * gK (i_1 k).1 (i_1 k).2) * ((∏ k, √(π / pe (i_1 k).1 (i_1 k).2) ^ 3) * bo (pe (i_1 i).1 (i_1 i).2 * pe (i_1 j).1 (i_1 j).2 / (pe (i_1 i).1 (i_1 i).2 + pe (i_1 j).1 (i_1 j).2)) (‖pt (pc (i_1 i).1 (i_1 i).2) - pt (pc (i_1 j).1 (i_1 j).2)‖ ^ 2)) = oW (a i) (b i) (a j) (b j) * …
  refine Eq.trans ?_ ((pex s (fun k m => oc (a k) m.1*oc (b k) m.2*gS m.1 m.2) (fun u v => bo (pe u.1 u.2*pe v.1 v.2/(pe u.1 u.2+pe v.1 v.2)) (∑ d ∈ range 3, (pc u.1 u.2 d-pc v.1 v.2 d)^2)) n).trans ?_)
  --> ⊢ … = ∑ m ∈ Fintype.piFinset fun x => s, (∏ k, oc (a k) (m k).1 * oc (b k) (m k).2 * gS (m k).1 (m k).2) * bo (pe (m i).1 (m i).2 * pe (m j).1 (m j).2 / (pe (m i).1 (m i).2 + pe (m j).1 (m j).2)) (∑ d ∈ range 3, (pc (m i).1 (m i).2 d - pc (m j).1 (m j).2 d) ^ 2)
  · refine sum_congr rfl fun m _ => ?_; simp only [gSE,prod_mul_distrib,dsq,pt,sum_range]; /-> m : Fin 4 → ℕ × ℕ;  x✝ : m ∈ Fintype.piFinset fun x => s  ⊢ (long) -/ ring
  --> ⊢ ((∑ a_1 ∈ s, ∑ b_1 ∈ s, oc (a i) a_1.1 * oc (b i) a_1.2 * gS a_1.1 a_1.2 * (oc (a j) b_1.1 * oc (b j) b_1.2 * gS b_1.1 b_1.2) * bo (pe a_1.1 a_1.2 * pe b_1.1 b_1.2 / (pe a_1.1 a_1.2 + pe b_1.1 b_1.2)) (∑ d ∈ range 3, (pc a_1.1 a_1.2 d - pc b_1.1 b_1.2 d) ^ 2)) * ∏ k, if k = i ∨ k = j then 1 else ∑ a_1 ∈ s, oc (a k) a_1.1 * oc (b k) a_1.2 * gS a_1.1 a_1.2) = …
  refine congrArg₂ _ ?_ (by simp only [oS,s,sum_product,mul_sum,mul_assoc])
  --> ⊢ ∑ a_1 ∈ s, … = oW (a i) (b i) (a j) (b j)
  simp only [s,sum_product,oW,w3,w2,w1,gW,mul_sum]
  iterate 4 refine sum_congr rfl fun _ _ => ?_
  --> x✝⁷ : ℕ;  x✝⁶ : x✝⁷ ∈ range ng;  x✝⁵ : ℕ;  x✝⁴ : x✝⁵ ∈ range ng;  x✝³ : ℕ;  x✝² : x✝³ ∈ range ng
  --> x✝¹ : ℕ;  x✝ : x✝¹ ∈ range ng
  --> ⊢ oc (a i) x✝⁷ * oc (b i) x✝⁵ * gS x✝⁷ x✝⁵ * (oc (a j) x✝³ * oc (b j) x✝¹ * gS x✝³ x✝¹) * bo (pe x✝⁷ x✝⁵ * pe x✝³ x✝¹ / (pe x✝⁷ x✝⁵ + pe x✝³ x✝¹)) (∑ x ∈ range 3, (pc x✝⁷ x✝⁵ x - pc x✝³ x✝¹ x) ^ 2) = oc (a i) x✝⁷ * (oc (b i) x✝⁵ * (oc (a j) x✝³ * (oc (b j) x✝¹ * (gS x✝⁷ x✝⁵ * gS x✝³ x✝¹ * bo (pe x✝⁷ x✝⁵ * pe x✝³ x✝¹ / (pe x✝⁷ x✝⁵ + pe x✝³ x✝¹)) (∑ d ∈ range 3, (pc x✝⁷ x✝⁵ d - pc x✝³ x✝¹ d) ^ 2)))))
  ring
lemma nucE : nuclei = [0,1,2,3,4,5].map fun a => (1,pt (nu a)) := by
  have e f : pt f= !₂[f 0,f 1,f 2] := by ext i; /-> i : Fin 3  ⊢ (pt f).ofLp i = !₂[f 0, f 1, f 2].ofLp i -/ fin_cases i <;> rfl
  simp [nuclei,e,nu,v3]
lemma ptn (f g) : ‖pt f-pt g‖=√(∑ d ∈ range 3, (f d-g d)^2) := by rw [← sqrt_sq (norm_nonneg _),dsq,sum_range]; rfl
lemma potE (x) : states.potential x=∑ i, ((∑ j, if j < i then 1/‖x i-x j‖ else 0)-Vn (x i))+EN := by
  refine congrArg₂ (·+·) (sum_congr rfl fun i _ => congrArg₂ _ ?_ ?_) ?_
  --> i : Fin 4;  x✝ : i ∈ univ  ⊢ ∑ j < i, 1 / ‖x i - x j‖ = ∑ j, if j < i then 1 / ‖x i - x j‖ else 0
  · rw [← sum_filter]; congr 1; ext; /-> ⊢ a✝ ∈ Iio i ↔ a✝ ∈ {a | a < i} -/ simp
  --> i : Fin 4;  x✝ : i ∈ univ  ⊢ (List.map (fun n => n.1 / ‖x i - n.2‖) nuclei).sum = Vn (x i)
  · simp [nucE,Vn,sum_range_succ,add_assoc]
  --> ⊢ nuclearRepulsion nuclei = EN
  · simp only [EN,← ptn]; /-> ⊢ nuclearRepulsion nuclei = ∑ x ∈ range 6, ∑ x_1 ∈ range 6, if x < x_1 then 1 / ‖pt (nu x) - pt (nu x_1)‖ else 0 -/ simp [nucE,nuclearRepulsion,sum_range_succ,add_assoc]
def pr (t) (x : Cf) := ∏ k : Fin 4, ob (tt t k) (x k)
def pd (i : Fin 4) (d t) (x : Cf) := od d (tt t i) (x i)*∏ k, if k=i then 1 else ob (tt t k) (x k)
lemma prS (H : Facts) (t u) : HI volume (fun x => pr t x*pr u x) (∏ i ∈ range 4, eS t u i) :=
  (HI.pi fun k : Fin 4 => oSI H (tt t k) (tt u k)).cg (fun _ => prod_mul_distrib) (by rw [prod_range]; /-> ⊢ ∏ i, oS (tt t ↑i) (tt u ↑i) = ∏ i, eS t u ↑i -/ rfl)
lemma HI.it {f : Cf → ℝ} {a} (p : Prop) [Decidable p] (h : p → HI volume f a) : HI volume (fun x => if p then f x else 0) (if p then a else 0) := by
  split_ifs with q; exact h q; /-> q : ¬p  ⊢ HI volume (fun x => 0) 0 -/ simp [HI]
lemma prH (H : Facts) (t u) : HI volume (fun x => 1/2*∑ i, ∑ d, pd i d t x*pd i d u x+(states.potential x-EN)*(pr t x*pr u x)) (eH t u) := by
  refine (HI.sum univ fun (i : Fin 4) _ => (pi1 (fun k : Fin 4 => oSI H (tt t k) (tt u k)) i (oHI H (tt t i) (tt u i))).add (HI.sum univ fun j _ => HI.it (j < i) fun p => oWI H (tt t ·) (tt u ·) p.ne')).cg (fun x => ?_) ?_
  --> x : Fin 4 → Space
  --> ⊢ ∑ i, (((1 / 2 * ∑ d, od d (tt t ↑i) (x i) * od d (tt u ↑i) (x i) - Vn (x i) * (ob (tt t ↑i) (x i) * ob (tt u ↑i) (x i))) * ∏ k, if k = i then 1 else ob (tt t ↑k) (x k) * ob (tt u ↑k) (x k)) + ∑ i_1, if i_1 < i then 1 / ‖x i - x i_1‖ * ∏ k, ob (tt t ↑k) (x k) * ob (tt u ↑k) (x k) else 0) = …
  · simp only [potE,pr,pd,Fin.sum_univ_four,Fin.prod_univ_four,Fin.sum_univ_three]; simp; ring
  --> ⊢ ∑ i, ((oH (tt t ↑i) (tt u ↑i) * ∏ k, if k = i then 1 else oS (tt t ↑k) (tt u ↑k)) + ∑ i_1, if i_1 < i then oW (tt t ↑i) (tt u ↑i) (tt t ↑i_1) (tt u ↑i_1) * ∏ k, if k = i ∨ k = i_1 then 1 else oS (tt t ↑k) (tt u ↑k) else 0) = eH t u
  · simp only [eH,sum_range,prod_range,eS,Fin.val_inj,Fin.val_fin_lt]
def Ps (x) := ∑ t ∈ range nt, tc t*pr t x
abbrev ee (d : Fin 3) : Space := EuclideanSpace.single d 1
lemma nsD (P x : Space) (d) : HasDerivAt (fun t : ℝ => ‖x+t • ee d-P‖^2) (2*(x d-P d)) 0 :=
  ((((hasDerivAt_id' (0:ℝ)).smul_const (ee d)).const_add x).sub_const P).norm_sq.congr_deriv (by simp [EuclideanSpace.inner_single_right])
lemma nsS {n} (P : Space) : ContDiff ℝ n fun x => ‖x-P‖^2 := (contDiff_id.sub contDiff_const).norm_sq ℝ
@[fun_prop] lemma GS {n} (a P) : ContDiff ℝ n (G a P) := (contDiff_const.mul (nsS P)).exp
lemma GD (a P x d) : HasDerivAt (fun t : ℝ => G a P (x+t • ee d)) (-2*a*(x d-P d)*G a P x) 0 := ((nsD P x d).const_mul (-a)).exp.congr_deriv (by simp [G]; ring)
abbrev Sm {E} [NormedAddCommGroup E] [NormedSpace ℝ E] (f : E → ℝ) := ContDiff ℝ (⊤:ℕ∞) f
lemma lnD {E} [NormedAddCommGroup E] [NormedSpace ℝ E] {f : E → ℝ} (h : Sm f) (x v) : HasDerivAt (fun t : ℝ => f (x+t • v)) (fderiv ℝ f x v) 0 := (h.differentiable (by simp) x).hasFDerivAt.hasLineDerivAt v
lemma dC {E} [NormedAddCommGroup E] [NormedSpace ℝ E] {f : E → ℝ} (h : Sm f) (v) : Continuous fun x => fderiv ℝ f x v := (h.continuous_fderiv (by simp)).clm_apply continuous_const
lemma PsS : Sm Ps := by unfold Sm Ps pr ob gg; /-> ⊢ ContDiff ℝ ↑⊤ fun x => ∑ t ∈ range nt, tc t * ∏ k, ∑ i ∈ range ng, oc (tt t ↑k) i * G (ga i) (pt (gp i)) (x k) -/ fun_prop
lemma PsD (x i d) : fderiv ℝ Ps x (Pi.single i (ee d))=∑ t ∈ range nt, tc t*pd i d t x := by
  refine (lnD PsS _ _).unique (.fun_sum fun t _ => .const_mul _ ?_)
  --> t : ℕ;  x✝ : t ∈ range nt
  --> ⊢ HasDerivAt (fun t_1 => pr t (x + t_1 • Pi.single i (ee d))) (pd i d t x) 0
  have A : HasDerivAt (fun s : ℝ => ob (tt t i) (x i+s • ee d)) (od d (tt t i) (x i)) 0 := .fun_sum fun k _ => .const_mul _ (GD ..)
  refine (A.mul_const _).congr_of_eventuallyEq (.of_forall fun s => ?_)
  --> s : ℝ
  --> ⊢ … s = (fun y => ob (tt t ↑i) (x i + y • ee d) * ∏ k, if k = i then 1 else ob (tt t ↑k) (x k)) s
  beta_reduce; rw [← p1]; /-> ⊢ pr t (x + s • Pi.single i (ee d)) = ∏ k, if k = i then ob (tt t ↑i) (x i + s • ee d) else ob (tt t ↑k) (x k) -/ exact prod_congr rfl fun k _ => by by_cases h : k=i <;> simp [h]
lemma kinE (f x) : kinetic states.mass f x=1/2*∑ i, ∑ d, fderiv ℝ f x (Pi.single i (ee d))^2 := by
  simp [kinetic,states,molecule,Particles.restrict,mul_sum,div_eq_inv_mul]
lemma PsN (H : Facts) : HI volume (fun x => Ps x^2) NN := (HI.bil _ tc tc fun t _ u _ => prS H t u).cg (fun x => (bil ..).trans (sq _).symm) rfl
lemma PsE (H : Facts) : HI volume (fun x => kinetic states.mass Ps x+states.potential x*Ps x^2) (EE+EN*NN) := by
  have A : HI volume (fun x => kinetic states.mass Ps x+(states.potential x-EN)*Ps x^2) EE := (HI.bil (range nt) tc tc fun t _ u _ => prH H t u).cg (fun x => by
    --> x : Cf
    --> ⊢ ∑ i ∈ range nt, tc i * ∑ j ∈ range nt, tc j * (1 / 2 * ∑ i_1, ∑ d, pd i_1 d i x * pd i_1 d j x + (states.potential x - EN) * (pr i x * pr j x)) = kinetic states.mass Ps x + (states.potential x - EN) * Ps x ^ 2
    simp only [kinE,PsD]; simp only [Ps,sq,← bil,Fin.sum_univ_three,Fin.sum_univ_four]
    simp only [mul_sum,← sum_add_distrib]
    exact sum_congr rfl fun _ _ => sum_congr rfl fun _ _ => by ring) rfl
  exact (A.add ((PsN H).mul EN)).cg (fun _ => by ring) rfl
lemma PsA (H : Facts) : states.Allowed Ps := by
  obtain ⟨-,g,o,s,-⟩ := H
  --> g : ∀ i < ng, gr i < ng ∧ gr (gr i) = i ∧ ga (gr i) = ga i ∧ gp (gr i) 0 = -gp i 0 ∧ gp (gr i) 1 = -gp i 2 ∧ gp (gr i) 2 = -gp i 1 ∧ ∀ a < no, oc a (gr i) = os a * oc a i
  --> o : ∀ t < nt, ∏ i ∈ range 4, os (tt t i) = -1 ∧ ∀ i < 4, tt t i < no
  --> s : ∀ i < 4, ∀ j < 4, i = j ∨ ∀ t < nt, ts i j t < nt ∧ ts i j (ts i j t) = t ∧ tc (ts i j t) = -tc t ∧ ∀ k < 4, tt (ts i j t) k = tt t (if k = i then j else if k = j then i else k)
  refine ⟨fun i j n _ x => ?_,fun x => ?_⟩
  --> i j : Fin 4;  n : i ≠ j;  x✝ : ↑i < 4 ↔ ↑j < 4;  x : Fin 4 → Space
  --> ⊢ Ps (x ∘ ⇑(Equiv.swap i j)) = -Ps x
  · have S := (s i i.2 j j.2).resolve_left (Fin.val_injective.ne n)
    --> S : ∀ t < nt, ts (↑i) (↑j) t < nt ∧ ts (↑i) (↑j) (ts (↑i) (↑j) t) = t ∧ tc (ts (↑i) (↑j) t) = -tc t ∧ ∀ k < 4, tt (ts (↑i) (↑j) t) k = tt t (if k = ↑i then ↑j else if k = ↑j then ↑i else k)
    rw [Ps,Ps,← sum_neg_distrib]
    --> ⊢ ∑ t ∈ range nt, tc t * pr t (x ∘ ⇑(Equiv.swap i j)) = ∑ x_1 ∈ range nt, -(tc x_1 * pr x_1 x)
    refine invsum nt (ts i j) (fun t p => ⟨(S t p).1,(S t p).2.1⟩) fun t p => ?_
    --> t : ℕ;  p : t < nt
    --> ⊢ tc (ts (↑i) (↑j) t) * pr (ts (↑i) (↑j) t) (x ∘ ⇑(Equiv.swap i j)) = -(tc t * pr t x)
    rw [(S t p).2.2.1,neg_mul]; congr 2
    --> ⊢ pr (ts (↑i) (↑j) t) (x ∘ ⇑(Equiv.swap i j)) = pr t x
    refine Fintype.prod_equiv (Equiv.swap i j) _ _ fun k => ?_
    --> k : Fin 4
    --> ⊢ ob (tt (ts (↑i) (↑j) t) ↑k) ((x ∘ ⇑(Equiv.swap i j)) k) = ob (tt t ↑((Equiv.swap i j) k)) (x ((Equiv.swap i j) k))
    rw [(S t p).2.2.2 k k.2]; /-> ⊢ ob (tt t (if ↑k = ↑i then ↑j else if ↑k = ↑j then ↑i else ↑k)) ((x ∘ ⇑(Equiv.swap i j)) k) = … -/ simp only [Function.comp,Equiv.swap_apply_def,Fin.val_inj,apply_ite Fin.val]
  --> x : Fin 4 → Space  ⊢ Ps ((fun r => !₂[-r.ofLp 0, -r.ofLp 2, -r.ofLp 1]) ∘ x) = -1 * Ps x
  · have O a (p : a<no) x : ob a (rot x)=os a*ob a x := by
      rw [ob,ob,mul_sum]
      --> ⊢ ∑ i ∈ range ng, oc a i * gg i (rot x) = ∑ i ∈ range ng, os a * (oc a i * gg i x)
      refine invsum ng gr (fun t p => ⟨(g t p).1,(g t p).2.1⟩) fun t q => ?_
      --> t : ℕ;  q : t < ng  ⊢ oc a (gr t) * gg (gr t) (rot x) = os a * (oc a t * gg t x)
      obtain ⟨-,-,b,c,d,e,f⟩ := g t q
      --> b : ga (gr t) = ga t;  c : gp (gr t) 0 = -gp t 0;  d : gp (gr t) 1 = -gp t 2
      --> e : gp (gr t) 2 = -gp t 1;  f : ∀ a < no, oc a (gr t) = os a * oc a t
      rw [f a p,mul_assoc]; simp only [gg,G,b]; congr 4
      --> ⊢ ‖rot x - pt (gp (gr t))‖ ^ 2 = ‖x - pt (gp t)‖ ^ 2
      simp [dsq,Fin.sum_univ_three,rot,pt,c,d,e]; /-> ⊢ (-x.ofLp 0 + gp t 0) ^ 2 + (-x.ofLp 2 + gp t 2) ^ 2 + (-x.ofLp 1 + gp t 1) ^ 2 = (x.ofLp 0 - gp t 0) ^ 2 + (x.ofLp 1 - gp t 1) ^ 2 + (x.ofLp 2 - gp t 2) ^ 2 -/ ring
    change Ps (rot ∘ x)=_
    --> ⊢ Ps (rot ∘ x) = -1 * Ps x
    rw [Ps,Ps,mul_sum]; refine sum_congr rfl fun t p => ?_
    --> t : ℕ;  p : t ∈ range nt  ⊢ tc t * pr t (rot ∘ x) = -1 * (tc t * pr t x)
    obtain ⟨a,b⟩ := o t (mem_range.1 p); rw [prod_range] at a
    --> a : ∏ i, os (tt t ↑i) = -1;  b : ∀ i < 4, tt t i < no
    simp only [pr,Function.comp,fun k : Fin 4 => O _ (b k k.2),prod_mul_distrib,a]; /-> ⊢ tc t * (-1 * ∏ x_1, ob (tt t ↑x_1) (x x_1)) = -1 * (tc t * ∏ x_1, ob (tt t ↑x_1) (x x_1)) -/ ring
lemma homog {q} (h : ∀ f, states.IsState f → q ≤ states.energy f) {f} (s : Sm f) (c : HasCompactSupport f) (a : states.Allowed f) (p : 0<∫ x, f x^2) : q ≤ states.energy f/∫ x, f x^2 := by
  obtain ⟨k,e⟩ : ∃ k : ℝ, k^2=(∫ x, f x^2)⁻¹ := ⟨_,sq_sqrt (by positivity)⟩
  refine (h (fun x => k*f x) ⟨contDiff_const.mul s,c.mul_left,⟨fun i j n m x => by simp [a.1 i j n m x],fun x => by simp [a.2 x]⟩,by simp only [mul_pow,integral_const_mul,e,inv_mul_cancel₀ p.ne']⟩).trans_eq ?_
  --> ⊢ (states.energy fun x => k * f x) = states.energy f / ∫ (x : Fin 4 → Space), f x ^ 2
  rw [div_eq_inv_mul,← e]; unfold Particles.energy; rw [← integral_const_mul]; congr 1; ext x
  --> x : Fin 4 → Space
  --> ⊢ kinetic states.mass (fun x => k * f x) x + states.potential x * (fun x => k * f x) x ^ 2 = k ^ 2 * (kinetic states.mass f x + states.potential x * f x ^ 2)
  simp only [kinE,fderiv_const_mul (s.differentiable (by simp) x),ContinuousLinearMap.smul_apply,smul_eq_mul,mul_pow,← mul_sum]; /-> ⊢ 1 / 2 * (k ^ 2 * ∑ i, ∑ i_1, (fderiv ℝ f x) (Pi.single i (ee i_1)) ^ 2) + states.potential x * (k ^ 2 * f x ^ 2) = k ^ 2 * (1 / 2 * ∑ i, ∑ d, (fderiv ℝ f x) (Pi.single i (ee d)) ^ 2 + states.potential x * f x ^ 2) -/ ring
lemma gdL (H : Facts) (d i) (p : i ∈ range ng) : MemLp (gd d i) 2 :=
  (memLp_two_iff_integrable_sq (by unfold gd gg; fun_prop)).2 (((mom3 (peP H p p) (pt (pc i i)) d (gp i d) (gp i d)).mul (4*ga i^2*gK i i)).cg (fun x => by
    --> ⊢ 4 * ga i ^ 2 * gK i i * ((x.ofLp d - gp i ↑d) * (x.ofLp d - gp i ↑d) * G (pe i i) (pt (pc i i)) x) = gd d i x ^ 2
    unfold gd; linear_combination -4*ga i^2*(x d-gp i d)^2*ggE H p p x) rfl).1
lemma PsL (H : Facts) (i d) : MemLp (fun x => fderiv ℝ Ps x (Pi.single i (ee d))) 2 := by
  simp only [PsD]; refine memLp_finset_sum _ fun t _ => .const_mul ?_ _
  --> t : ℕ;  x✝ : t ∈ range nt  ⊢ MemLp (pd i d t) 2 volume
  have A : MemLp (od d (tt t i)) 2 := memLp_finset_sum _ fun k p => (gdL H d k p).const_mul _
  refine (memLp_two_iff_integrable_sq (Continuous.aestronglyMeasurable ?_)).2 ((pi1 (fun k : Fin 4 => oSI H (tt t k) (tt t k)) i (hi A.integrable_sq)).cg (fun x => ?_) rfl).1
  --> ⊢ Continuous (pd i d t)
  · exact .mul (by unfold od gd gg; fun_prop) (continuous_finset_prod _ fun k _ => by unfold ob gg; /-> k : Fin 4;  x✝ : k ∈ univ  ⊢ Continuous fun x => if k = i then 1 else ∑ i ∈ range ng, oc (tt t ↑k) i * G (ga i) (pt (gp i)) (x k) -/ split_ifs <;> fun_prop)
  --> x : Fin 4 → Space
  --> ⊢ (od d (tt t ↑i) (x i) ^ 2 * ∏ k, if k = i then 1 else ob (tt t ↑k) (x k) * ob (tt t ↑k) (x k)) = pd i d t x ^ 2
  · simp only [pd,mul_pow,← prod_pow,ite_pow,one_pow,← sq]
def ch (x : Cf) := smoothTransition (1-∑ i, ‖x i‖^2)
lemma chS : Sm ch := smoothTransition.contDiff.comp (contDiff_const.sub (.sum fun i _ => (contDiff_apply ℝ Space i).norm_sq ℝ))
lemma chK : HasCompactSupport ch := .intro (isCompact_closedBall 0 1) fun x p => smoothTransition.zero_of_nonpos (by
  rw [mem_closedBall_zero_iff,pi_norm_le_iff_of_nonneg zero_le_one] at p; push Not at p
  obtain ⟨i,p⟩ := p; nlinarith [single_le_sum (fun i _ => sq_nonneg ‖x i‖) (mem_univ i)])
lemma dil {f b : Cf → ℝ} {a} (h : HI volume f a) (c : Continuous b) (k : HasCompactSupport b) : ∃ v : ℝ → ℝ, Continuous v ∧ v 0=b 0*a ∧ ∀ e, HI volume (fun x => b (e • x)*f x) (v e) := by
  obtain ⟨C,B⟩ := k.exists_bound_of_continuous c
  --> C : ℝ;  B : ∀ (x : Cf), ‖b x‖ ≤ C
  have I (e : ℝ) : Integrable fun x => b (e • x)*f x := h.1.bdd_mul (Continuous.aestronglyMeasurable (by fun_prop)) (.of_forall fun x => B _)
  exact ⟨_,continuous_of_dominated (fun e => (I e).1) (fun e => .of_forall fun x => by rw [norm_mul]; gcongr; exact B _) (h.1.norm.const_mul C) (.of_forall fun x => by fun_prop),by simp [integral_const_mul,h.2],fun e => hi (I e)⟩
lemma upper (H : Facts) {q} (h : ∀ f, states.IsState f → q ≤ states.energy f) : q ≤ EE/NN+EN := by
  have np := H.2.2.2.2.1.1
  --> np : 0 < NN
  have L := (memLp_two_iff_integrable_sq PsS.continuous.aestronglyMeasurable).2 (PsN H).1
  --> L : MemLp Ps 2 volume
  have c := chS.continuous
  --> c : Continuous ch
  obtain ⟨n,cn,n0,N⟩ := dil (PsN H) (c.mul c) chK.mul_left
  --> n : ℝ → ℝ;  cn : Continuous n;  n0 : n 0 = (ch * ch) 0 * NN
  --> N : ∀ (e : ℝ), HI volume (fun x => (ch * ch) (e • x) * Ps x ^ 2) (n e)
  obtain ⟨v,cv,v0,V⟩ := dil (PsE H) (c.mul c) chK.mul_left
  --> v : ℝ → ℝ;  cv : Continuous v;  v0 : v 0 = (ch * ch) 0 * (EE + EN * NN)
  --> V : ∀ (e : ℝ), HI volume (fun x => (ch * ch) (e • x) * (kinetic states.mass Ps x + states.potential x * Ps x ^ 2)) (v e)
  choose a ca _ A using fun i d => dil (hi (im L (PsL H i d))) ((dC chS (Pi.single i (ee d))).mul c) chK.mul_left
  --> a : Fin 4 → Fin 3 → ℝ → ℝ;  ca : ∀ (i : Fin 4) (d : Fin 3), Continuous (a i d)
  --> h✝ : ∀ (i : Fin 4) (d : Fin 3), a i d 0 = ((fun x => (fderiv ℝ ch x) (Pi.single i (ee d))) * ch) 0 * ∫ (x : Cf), Ps x * (fderiv ℝ Ps x) (Pi.single i (ee d))
  --> A : ∀ (i : Fin 4) (d : Fin 3) (e : ℝ), HI volume (fun x => ((fun x => (fderiv ℝ ch x) (Pi.single i (ee d))) * ch) (e • x) * (Ps x * (fderiv ℝ Ps x) (Pi.single i (ee d)))) (a i d e)
  choose b cb _ B using fun i d => dil (PsN H) ((dC chS (Pi.single i (ee d))).mul (dC chS (Pi.single i (ee d)))) (chK.fderiv_apply ℝ _).mul_left
  --> b : Fin 4 → Fin 3 → ℝ → ℝ;  cb : ∀ (i : Fin 4) (d : Fin 3), Continuous (b i d)
  --> h✝ : ∀ (i : Fin 4) (d : Fin 3), b i d 0 = (… * fun x => (fderiv ℝ ch x) (Pi.single i (ee d))) 0 * NN
  --> B : ∀ (i : Fin 4) (d : Fin 3) (e : ℝ), HI volume (fun x => ((fun x => (fderiv ℝ ch x) (Pi.single i (ee d))) * fun x => (fderiv ℝ ch x) (Pi.single i (ee d))) (e • x) * Ps x ^ 2) (b i d e)
  simp [ch] at n0 v0
  --> n0 : n 0 = NN;  v0 : v 0 = EE + EN * NN
  let w e := v e+∑ i, ∑ d, (e*a i d e+e^2/2*b i d e)
  have T : ContinuousAt (fun e => w e/n e) 0 := (show Continuous w by fun_prop).continuousAt.div cn.continuousAt (n0 ▸ np.ne')
  refine (ge_of_tendsto (T.tendsto.mono_left (nhdsWithin_le_nhds (s := {0}ᶜ))) ?_).trans_eq (by simp [w,n0,v0]; /-> ⊢ (EE + EN * NN) / NN = EE / NN + EN -/ field_simp)
  --> ⊢ ∀ᶠ (c : ℝ) in nhdsWithin 0 {0}ᶜ, q ≤ w c / n c
  filter_upwards [self_mem_nhdsWithin,nhdsWithin_le_nhds ((cn.tendsto 0).eventually_const_lt (n0 ▸ np))] with e z p
  --> e : ℝ;  z : e ∈ {0}ᶜ;  p : 0 < n e  ⊢ q ≤ w e / n e
  have S : Sm fun x => ch (e • x)*Ps x := (chS.comp (contDiff_const_smul e)).mul PsS
  have N' : ∫ x, (ch (e • x)*Ps x)^2=n e := ((N e).cg (fun x => by simp only [Pi.mul_apply]; ring) rfl).2
  refine (homog h S (chK.comp_smul z).mul_right ⟨fun i j n m x => ?_,fun x => ?_⟩ (by rw [N']; exact p)).trans_eq ?_
  --> cn : Continuous n✝;  N : ∀ (e : ℝ), HI volume (fun x => (ch * ch) (e • x) * Ps x ^ 2) (n✝ e)
  --> n0 : n✝ 0 = NN;  T : ContinuousAt (fun e => w e / n✝ e) 0;  p : 0 < n✝ e
  --> N' : ∫ (x : Cf), (ch (e • x) * Ps x) ^ 2 = n✝ e;  i j : Fin 4;  n : i ≠ j;  m : ↑i < 4 ↔ ↑j < 4
  --> x : Fin 4 → Space
  --> ⊢ (fun x => ch (e • x) * Ps x) (x ∘ ⇑(Equiv.swap i j)) = -(fun x => ch (e • x) * Ps x) x
  · beta_reduce; rw [(PsA H).1 i j n m x,mul_neg]; unfold ch; congr 4; /-> ⊢ ∑ i_1, ‖(e • x ∘ ⇑(Equiv.swap i j)) i_1‖ ^ 2 = ∑ i, ‖(e • x) i‖ ^ 2 -/ exact Equiv.sum_comp (Equiv.swap i j) fun i => ‖e • x i‖^2
  --> x : Fin 4 → Space
  --> ⊢ (fun x => ch (e • x) * Ps x) ((fun r => !₂[-r.ofLp 0, -r.ofLp 2, -r.ofLp 1]) ∘ x) = -1 * (fun x => ch (e • x) * Ps x) x
  · beta_reduce; rw [(PsA H).2 x]; change ch (e • (rot ∘ x))*_=_; /-> ⊢ ch (e • rot ∘ x) * (-1 * Ps x) = -1 * (ch (e • x) * Ps x) -/ simp [ch,norm_smul,rotn]
  --> ⊢ (states.energy fun x => ch (e • x) * Ps x) / ∫ (x : Fin 4 → Space), (ch (e • x) * Ps x) ^ 2 = w e / n e
  rw [N']; congr 1
  --> ⊢ (states.energy fun x => ch (e • x) * Ps x) = w e
  refine (((V e).add (HI.sum univ fun i _ => HI.sum univ fun d _ => ((A i d e).mul e).add ((B i d e).mul (e^2/2)))).cg (fun x => ?_) rfl).2
  --> x : Cf  ⊢ (long)
  have D v := (lnD S x v).unique (by simp only [smul_add,smul_comm e]; exact (lnD chS (e • x) (e • v)).fun_mul (lnD PsS x v) : HasDerivAt _ (fderiv ℝ ch (e • x) (e • v)*Ps (x+(0:ℝ) • v)+ch (e • x+(0:ℝ) • e • v)*fderiv ℝ Ps x v) _)
  --> D : ∀ (v : Cf), (fderiv ℝ (fun x => ch (e • x) * Ps x) x) v = (fderiv ℝ ch (e • x)) (e • v) * Ps (x + 0 • v) + ch (e • x + 0 • e • v) * (fderiv ℝ Ps x) v
  --> ⊢ (long)
  simp only [kinE,D,Pi.mul_apply,zero_smul,add_zero,map_smul,smul_eq_mul,Fin.sum_univ_three,Fin.sum_univ_four]; ring

end SD
section SE
def gq (u : Space → ℝ) (x) := ∑ d, fderiv ℝ u x (ee d)^2
def rem (r : ℝ) := (1-exp (-256*r^2))/r+(16+256*r)*exp (-256*r^2)
section
variable {u : Space → ℝ} (s : Sm u) (k : HasCompactSupport u)
include s k
lemma uI {g : Space → ℝ} (c : Continuous g) : Integrable fun x => g x*u x^2 := by
  simp only [sq]; /-> ⊢ Integrable (fun x => g x * (u x * u x)) volume -/ exact (c.mul (s.continuous.mul s.continuous)).integrable_of_hasCompactSupport k.mul_left.mul_left
lemma dI {g : Space → ℝ} (c : Continuous g) : Integrable fun x => g x*gq u x := by
  simp only [gq,mul_sum,sq]; /-> ⊢ Integrable (fun x => ∑ i, g x * ((fderiv ℝ u x) (ee i) * (fderiv ℝ u x) (ee i))) volume -/ exact integrable_finset_sum _ fun d _ => (c.mul ((dC s _).mul (dC s _))).integrable_of_hasCompactSupport (k.fderiv_apply ℝ _).mul_left.mul_left
lemma vI {g : Space → ℝ} (c : Continuous g) (P) : Integrable fun x => g x*u x^2/‖x-P‖ := by
  have C := (c.div (GC 1 0) fun x => (Gp ..).ne').mul (s.continuous.mul s.continuous)
  --> C : Continuous (g / G 1 0 * (u * u))
  obtain ⟨b,B⟩ := C.bounded_above_of_compact_support k.mul_left.mul_left
  --> b : ℝ;  B : ∀ (x : Space), ‖(g / G 1 0 * (u * u)) x‖ ≤ b
  refine ((GV one_pos 0 P).1.bdd_mul C.aestronglyMeasurable (.of_forall B)).congr (.of_forall fun x => ?_)
  --> x : Space
  --> ⊢ (fun x => (g / G 1 0 * (u * u)) x * (1 / ‖x - P‖ * G 1 0 x)) x = (fun x => g x * u x ^ 2 / ‖x - P‖) x
  have := Gp 1 0 x
  --> this : 0 < G 1 0 x
  simp only [Pi.mul_apply,Pi.div_apply]; /-> ⊢ g x / G 1 0 x * (u x * u x) * (1 / ‖x - P‖ * G 1 0 x) = g x * u x ^ 2 / ‖x - P‖ -/ field_simp
lemma divI {f : Space → ℝ} (c : Sm f) (v) : HI volume (fun x => fderiv ℝ f x v*u x^2+2*f x*u x*fderiv ℝ u x v) 0 := by
  have S : Sm fun x => f x*u x := c.mul s
  have A : Integrable fun x => fderiv ℝ (fun x => f x*u x) x v*u x := ((dC S v).mul s.continuous).integrable_of_hasCompactSupport k.mul_left
  have B : Integrable fun x => f x*u x*fderiv ℝ u x v := (S.continuous.mul (dC s v)).integrable_of_hasCompactSupport (k.fderiv_apply ℝ v).mul_left
  have C := integral_mul_fderiv_eq_neg_fderiv_mul_of_integrable A B ((S.continuous.mul s.continuous).integrable_of_hasCompactSupport k.mul_left) (fun x _ => S.differentiable (by simp) x) (fun x _ => s.differentiable (by simp) x)
  --> C : ∫ (x : Space), f x * u x * (fderiv ℝ u x) v = -∫ (x : Space), (fderiv ℝ (fun x => f x * u x) x) v * u x
  exact ((hi A).add (hi B)).cg (fun x => by rw [(lnD S x v).unique ((lnD c x v).fun_mul (lnD s x v))]; simp; ring) (by linarith)
lemma hardy (P) : ∃ v ≤ 0, HI volume (fun x => (1/‖x-P‖-rem ‖x-P‖)*u x^2-G 256 P x/64*gq u x) v := by
  have R := (hi (uI s k (g := fun x => (16+256*‖x-P‖)*G 256 P x) (by fun_prop))).add (hi (dI s k (g := fun x => G 256 P x/64) (by fun_prop)))
  --> R : HI volume (fun x => (16 + 256 * ‖x - P‖) * G 256 P x * u x ^ 2 + G 256 P x / 64 * gq u x) ((∫ (x : Space), (16 + 256 * ‖x - P‖) * G 256 P x * u x ^ 2) + ∫ (x : Space), G 256 P x / 64 * gq u x)
  have I := vI s k (GC 256 P) P
  --> I : Integrable (fun x => G 256 P x * u x ^ 2 / ‖x - P‖) volume
  refine ⟨_,?_,((hi I).sub R).cg (fun x => by unfold rem G; ring) rfl⟩
  --> ⊢ (∫ (x : Space), G 256 P x * u x ^ 2 / ‖x - P‖) - ((∫ (x : Space), (16 + 256 * ‖x - P‖) * G 256 P x * u x ^ 2) + ∫ (x : Space), G 256 P x / 64 * gq u x) ≤ 0
  rw [sub_nonpos]
  --> ⊢ ∫ (x : Space), G 256 P x * u x ^ 2 / ‖x - P‖ ≤ … + …
  have cu := s.continuous
  --> cu : Continuous u
  have J (e : ℝ) (p : 0<e) : Integrable fun x => G 256 P x/√(‖x-P‖^2+e)*u x^2 := uI s k (.div (by fun_prop) (by fun_prop) fun x => by positivity)
  have E : ∀ᶠ e : ℝ in nhdsWithin 0 (Set.Ioi 0), 0<e := self_mem_nhdsWithin
  refine le_of_tendsto (tendsto_integral_filter_of_dominated_convergence _ (E.mono fun e p => (J e p).1) (E.mono fun e p => (ane P).mono fun x q => ?_) I ((ane P).mono fun x q => ?_)) (E.mono fun e p => ?_)
  --> e : ℝ;  p : 0 < e;  x : Space;  q : 0 < ‖x - P‖
  --> ⊢ ‖G 256 P x / √(‖x - P‖ ^ 2 + e) * u x ^ 2‖ ≤ G 256 P x * u x ^ 2 / ‖x - P‖
  · have := Gp 256 P x
    --> this : 0 < G 256 P x
    rw [norm_of_nonneg (by positivity),div_mul_eq_mul_div]; gcongr; /-> ⊢ ‖x - P‖ ≤ √(‖x - P‖ ^ 2 + e) -/ exact le_sqrt_of_sq_le (by linarith)
  --> x : Space;  q : 0 < ‖x - P‖
  --> ⊢ Filter.Tendsto (fun n => G 256 P x / √(‖x - P‖ ^ 2 + n) * u x ^ 2) (nhdsWithin 0 (Set.Ioi 0)) (nhds (G 256 P x * u x ^ 2 / ‖x - P‖))
  · have : ContinuousAt (fun e => G 256 P x/√(‖x-P‖^2+e)*u x^2) 0 := by fun_prop (disch := positivity)
    simpa [div_mul_eq_mul_div] using this.tendsto.mono_left (nhdsWithin_le_nhds (s := Set.Ioi 0))
  --> e : ℝ;  p : 0 < e  ⊢ ∫ (a : Space), G 256 P a / √(‖a - P‖ ^ 2 + e) * u a ^ 2 ≤ …
  have S (d : Fin 3) : Sm fun x : Space => (x d-P d)*G 256 P x/√(‖x-P‖^2+e) := ContDiff.div (by fun_prop) (((nsS P).add contDiff_const).sqrt fun x => by positivity) fun x => by positivity
  refine ((hi (J e p)).le (R.add ((HI.sum univ fun d _ => divI s k (S d) (ee d)).mul (1/2))) (.of_forall fun x => ?_)).trans_eq (by simp)
  --> x : Space
  --> ⊢ G 256 P x / √(‖x - P‖ ^ 2 + e) * u x ^ 2 ≤ … + G 256 P x / 64 * gq u x + 1 / 2 * ∑ i, ((fderiv ℝ (fun x => (x.ofLp i - P.ofLp i) * G 256 P x / √(‖x - P‖ ^ 2 + e)) x) (ee i) * u x ^ 2 + 2 * ((x.ofLp i - P.ofLp i) * G 256 P x / √(‖x - P‖ ^ 2 + e)) * u x * (fderiv ℝ u x) (ee i))
  have z : 0<√(‖x-P‖^2+e) := by positivity
  have l : ‖x-P‖ ≤ √(‖x-P‖^2+e) := le_sqrt_of_sq_le (by linarith)
  have L d : HasDerivAt (fun t : ℝ => (x+t • ee d) d-P d) 1 0 := by simpa using (hasDerivAt_id' (0:ℝ)).const_add (x d)
  have D d := (lnD (S d) x (ee d)).unique (((L d).fun_mul (GD 256 P x d)).fun_div (((nsD P x d).add_const e).sqrt (by positivity)) (by positivity))
  --> D : ∀ (d : Fin 3), (fderiv ℝ (fun x => (x.ofLp d - P.ofLp d) * G 256 P x / √(‖x - P‖ ^ 2 + e)) x) (ee d) = ((1 * G 256 P (x + 0 • ee d) + ((x + 0 • ee d).ofLp d - P.ofLp d) * (-2 * 256 * (x.ofLp d - P.ofLp d) * G 256 P x)) * √(‖x + 0 • ee d - P‖ ^ 2 + e) - ((x + 0 • ee d).ofLp d - P.ofLp d) * G 256 P (x + 0 • ee d) * (2 * (x.ofLp d - P.ofLp d) / (2 * √(‖x + 0 • ee d - P‖ ^ 2 + e)))) / √(‖x + 0 • ee d - P‖ ^ 2 + e) ^ 2
  simp only [D,zero_smul,add_zero,gq]
  generalize √(‖x-P‖^2+e)=w at z l
  --> w : ℝ;  z : 0 < w;  l : ‖x - P‖ ≤ w
  --> ⊢ G 256 P x / w * u x ^ 2 ≤ … + G 256 P x / 64 * ∑ d, (fderiv ℝ u x) (ee d) ^ 2 + 1 / 2 * ∑ x_1, (((1 * G 256 P x + (x.ofLp x_1 - P.ofLp x_1) * (-2 * 256 * (x.ofLp x_1 - P.ofLp x_1) * G 256 P x)) * w - (x.ofLp x_1 - P.ofLp x_1) * G 256 P x * (2 * (x.ofLp x_1 - P.ofLp x_1) / (2 * w))) / w ^ 2 * u x ^ 2 + 2 * ((x.ofLp x_1 - P.ofLp x_1) * G 256 P x / w) * u x * (fderiv ℝ u x) (ee x_1))
  have g := Gp 256 P x
  --> g : 0 < G 256 P x
  have r : (∑ d, (x d-P d)^2)/w^2 ≤ 1 := by rw [← dsq,div_le_one (by positivity)]; /-> ⊢ ‖x - P‖ ^ 2 ≤ w ^ 2 -/ gcongr
  have r' : (∑ d, (x d-P d)^2)/w ≤ ‖x-P‖ := by rw [← dsq,div_le_iff₀ z,sq]; /-> ⊢ ‖x - P‖ * ‖x - P‖ ≤ ‖x - P‖ * w -/ gcongr
  rw [← sub_nonneg] at r r' ⊢
  --> r : 0 ≤ 1 - (∑ d, (x.ofLp d - P.ofLp d) ^ 2) / w ^ 2
  --> r' : 0 ≤ ‖x - P‖ - (∑ d, (x.ofLp d - P.ofLp d) ^ 2) / w  ⊢ 0 ≤ … - G 256 P x / w * u x ^ 2
  have : 0 ≤ G 256 P x*((∑ d, (fderiv ℝ u x (ee d)/8+4*(x d-P d)/w*u x)^2)+u x^2*((16+1/(2*w))*(1-(∑ d, (x d-P d)^2)/w^2)+256*(‖x-P‖-(∑ d, (x d-P d)^2)/w))) := by positivity
  refine this.trans_eq ?_; simp only [Fin.sum_univ_three]; field_simp; ring
end
lemma remB {r} (h : 0<r) : rem r ≤ rho r := by
  obtain ⟨t,rfl⟩ : ∃ t, r=t/16 := ⟨16*r,by ring⟩
  --> ⊢ rem (t / 16) ≤ rho (t / 16)
  have p : 0<t := by linarith
  have e : rem (t/16)=16*((1+exp (-t^2)*(t^2+t-1))/t) := by rw [rem,show -256*(t/16)^2 = -t^2 by ring]; field_simp; /-> ⊢ (1 - rexp (-t ^ 2)) * 16 ^ 2 + t * rexp (-t ^ 2) * (16 ^ 2 + t * 256) = 16 ^ 2 * (1 + rexp (-t ^ 2) * (t * (t + 1) - 1)) -/ ring
  rw [e,rho,show 16*(t/16)=t by ring]; gcongr 16*?_
  --> ⊢ (1 + rexp (-t ^ 2) * (t ^ 2 + t - 1)) / t ≤ min 1.64 (1 / t + rexp (-0.7 * t ^ 2))
  have g := exp_pos (-t^2)
  --> g : 0 < rexp (-t ^ 2)
  apply le_min <;> rw [div_le_iff₀ p]
  --> ⊢ 1 + rexp (-t ^ 2) * (t ^ 2 + t - 1) ≤ 1.64 * t
  · rcases le_total (t^2+t-1) 0 with q|q
    --> q : t ^ 2 + t - 1 ≤ 0
    · have := mul_le_mul_of_nonpos_right (add_one_le_exp (-t^2)) q
      --> this : rexp (-t ^ 2) * (t ^ 2 + t - 1) ≤ (-t ^ 2 + 1) * (t ^ 2 + t - 1)
      have : 2*t-t^2-t^3 ≤ 0.64 := by nlinarith [mul_nonneg p.le (sq_nonneg (t-0.55)),sq_nonneg (t-0.548)]
      nlinarith [mul_le_mul_of_nonneg_left this p.le]
    --> q : 0 ≤ t ^ 2 + t - 1
    · have a : exp (-t^2) ≤ (t^2+1)⁻¹ := by rw [exp_neg]; gcongr; /-> ⊢ t ^ 2 + 1 ≤ rexp (t ^ 2) -/ exact add_one_le_exp _
      have b : (t^2+1)⁻¹*(t^2+t-1) ≤ 1.64*t-1 := by rw [inv_mul_le_iff₀ (by positivity)]; /-> ⊢ t ^ 2 + t - 1 ≤ (t ^ 2 + 1) * (1.64 * t - 1) -/ nlinarith [mul_nonneg p.le (sq_nonneg (1.64*t-1))]
      linarith [mul_le_mul_of_nonneg_right a q]
  --> ⊢ 1 + rexp (-t ^ 2) * (t ^ 2 + t - 1) ≤ (1 / t + rexp (-0.7 * t ^ 2)) * t
  · have a := mul_le_mul_of_nonneg_left (quadratic_le_exp_of_nonneg (x := 0.3*t^2) (by positivity)) p.le
    --> a : t * (1 + 0.3 * t ^ 2 + (0.3 * t ^ 2) ^ 2 / 2) ≤ t * rexp (0.3 * t ^ 2)
    have b : t^2+t-1 ≤ t*exp (0.3*t^2) := by
      have c n := mul_nonneg (pow_pos p n).le (sq_nonneg (t-1.45))
      --> c : ∀ (n : ℕ), 0 ≤ t ^ n * (t - 1.45) ^ 2
      nlinarith only [a,c 0,c 1,c 2,c 3,p,sq_nonneg (t-1.5)]
    rw [show -0.7*t^2 = -t^2+0.3*t^2 by ring,exp_add,add_mul,one_div_mul_cancel p.ne']
    --> ⊢ 1 + rexp (-t ^ 2) * (t ^ 2 + t - 1) ≤ 1 + rexp (-t ^ 2) * rexp (0.3 * t ^ 2) * t
    linarith [mul_le_mul_of_nonneg_left b g.le]
lemma remM {r d} (h : 0 ≤ r) (l : d ≤ r) : rem r ≤ rho (max 0.01 d) := by
  rcases le_total d 0.01 with p|p
  --> p : d ≤ 1e-2
  · rw [max_eq_left p,rho,min_eq_left (le_add_of_le_of_nonneg (by norm_num) (exp_nonneg _))]
    --> ⊢ rem r ≤ 16 * 1.64
    rcases h.eq_or_lt with rfl|h
    --> h : 0 ≤ 0;  l : d ≤ 0  ⊢ rem 0 ≤ 16 * 1.64
    · norm_num [rem]
    --> h : 0 < r
    · refine (remB h).trans ?_; unfold rho; gcongr; /-> ⊢ min 1.64 (1 / (16 * r) + rexp (-0.7 * (16 * r) ^ 2)) ≤ 1.64 -/ exact min_le_left ..
  --> p : 1e-2 ≤ d
  · have : 0<d := by linarith
    rw [max_eq_right p]; refine (remB (by linarith)).trans ?_; simp only [rho,neg_mul]; /-> ⊢ 16 * min 1.64 (1 / (16 * r) + rexp (-(0.7 * (16 * r) ^ 2))) ≤ 16 * min 1.64 (1 / (16 * d) + rexp (-(0.7 * (16 * d) ^ 2))) -/ gcongr
def cp (a) := pt fun d => 1.21*nu a d
def Sc (x) := ∑ a ∈ range 6, 0.316365*G 0.043 (cp a) x
def Rm (x : Space) := ∑ a ∈ range 6, rem ‖x-pt (nu a)‖-Sc x-lam
lemma RmU {x : Space} {a b c e : ℝ} (z : 0 ≤ e) (h : (x 0-a)^2+(x 1-b)^2+(x 2-c)^2 ≤ e^2) : Rm x ≤ ub a b c e := by
  let y : Space := !₂[a,b,c]
  have l : ‖x-y‖ ≤ e := le_of_sq_le_sq (by rw [dsq,Fin.sum_univ_three]; exact h) z
  have E (f : ℕ → ℝ) : √((a-f 0)^2+(b-f 1)^2+(c-f 2)^2)=‖y-pt f‖ := by rw [← sqrt_sq (norm_nonneg _),dsq,Fin.sum_univ_three]; /-> ⊢ … = √((y.ofLp 0 - (pt f).ofLp 0) ^ 2 + (y.ofLp 1 - (pt f).ofLp 1) ^ 2 + (y.ofLp 2 - (pt f).ofLp 2) ^ 2) -/ rfl
  rw [Rm,Sc,← sum_sub_distrib]
  --> ⊢ ∑ x_1 ∈ range 6, (rem ‖x - pt (nu x_1)‖ - 0.316365 * G 43e-3 (cp x_1) x) - lam ≤ ub a b c e
  refine sub_le_sub_right (sum_le_sum fun i _ => sub_le_sub (remM (norm_nonneg _) ?_) ?_) _
  --> i : ℕ;  x✝ : i ∈ range 6
  --> ⊢ √((a - nu i 0) ^ 2 + (b - nu i 1) ^ 2 + (c - nu i 2) ^ 2) - e ≤ ‖x - pt (nu i)‖
  · rw [E]; /-> ⊢ ‖y - pt (nu i)‖ - e ≤ ‖x - pt (nu i)‖ -/ linarith [norm_sub_le_norm_sub_add_norm_sub y x (pt (nu i)),norm_sub_rev x y]
  --> i : ℕ;  x✝ : i ∈ range 6
  --> ⊢ 0.316365 * rexp (-43e-3 * (√((a - 1.21 * nu i 0) ^ 2 + (b - 1.21 * nu i 1) ^ 2 + (c - 1.21 * nu i 2) ^ 2) + e) ^ 2) ≤ 0.316365 * G 43e-3 (cp i) x
  · rw [E fun d => 1.21*nu i d,← cp]; simp only [G,neg_mul]; gcongr; /-> ⊢ ‖x - cp i‖ ≤ ‖y - cp i‖ + e -/ linarith [norm_sub_le_norm_sub_add_norm_sub x y (cp i)]
lemma RmI (H : Facts) (x) (p : x ∈ bx) : Rm (.toLp 2 x) ≤ UU (cix (x 0)) (cix (x 1)) (cix (x 2)) := by
  have c i := (cixE H (cixL H (p i trivial))).1 rfl
  --> c : ∀ (i : Fin 3), xb (cix (x i)) ≤ x i ∧ x i < xb (cix (x i) + 1)
  have l i := cixL H (p i trivial)
  --> l : ∀ (i : Fin 3), cix (x i) < 680
  obtain ⟨-,-,-,-,-,-,-,-,-,-,-,-,⟨-,o⟩,-⟩ := H
  --> o : ∀ a < 6, ∀ d < 3, ∀ i < 680, (dlo a d i = 0 ∨ ↑(dlo a d i) / 30000 ≤ max 0 (max (xb i - nu a d) (nu a d - xb (i + 1))) ^ 2) ∧ max (1.21 * nu a d - xb i) (xb (i + 1) - 1.21 * nu a d) ^ 2 ≤ ↑(dhi a d i) / 1000
  rw [Rm,Sc,← sum_sub_distrib]
  --> ⊢ ∑ x_1 ∈ range 6, (rem ‖WithLp.toLp 2 x - pt (nu x_1)‖ - 0.316365 * G 43e-3 (cp x_1) (WithLp.toLp 2 x)) - lam ≤ …
  refine sub_le_sub_right (sum_le_sum fun a q => sub_le_sub (remM (norm_nonneg _) ?_) ?_) _
  --> a : ℕ;  q : a ∈ range 6
  --> ⊢ √(↑(dlo a 0 (cix (x 0)) + dlo a 1 (cix (x 1)) + dlo a 2 (cix (x 2))) / 30000) ≤ ‖WithLp.toLp 2 x - pt (nu a)‖
  · have h (i : Fin 3) : (dlo a i (cix (x i)):ℝ)/30000 ≤ (x i-nu a i)^2 := by
      rcases (o a (mem_range.1 q) i i.2 _ (l i)).1 with h|h
      --> h : dlo a (↑i) (cix (x i)) = 0
      · rw [h]; /-> ⊢ ↑0 / 30000 ≤ (x i - nu a ↑i) ^ 2 -/ simp [sq_nonneg]
      --> h : ↑(dlo a (↑i) (cix (x i))) / 30000 ≤ max 0 (max (xb (cix (x i)) - nu a ↑i) (nu a ↑i - xb (cix (x i) + 1))) ^ 2
      rw [← sq_abs]
      --> ⊢ ↑(dlo a (↑i) (cix (x i))) / 30000 ≤ |x i - nu a ↑i| ^ 2
      exact h.trans (pow_le_pow_left₀ (le_max_left ..) (max_le (abs_nonneg _) (max_le (by linarith only [(c i).1,le_abs_self (x i-nu a i)]) (by linarith only [(c i).2,neg_abs_le (x i-nu a i)]))) 2)
    rw [sqrt_le_left (norm_nonneg _),dsq,Fin.sum_univ_three]; simp only [Nat.cast_add,add_div]
    --> ⊢ ↑(dlo a 0 (cix (x 0))) / 30000 + ↑(dlo a 1 (cix (x 1))) / 30000 + ↑(dlo a 2 (cix (x 2))) / 30000 ≤ (x 0 - (pt (nu a)).ofLp 0) ^ 2 + (x 1 - (pt (nu a)).ofLp 1) ^ 2 + (x 2 - (pt (nu a)).ofLp 2) ^ 2
    exact add_le_add (add_le_add (h 0) (h 1)) (h 2)
  --> a : ℕ;  q : a ∈ range 6
  --> ⊢ GTab (dhi a 0 (cix (x 0)) + dhi a 1 (cix (x 1)) + dhi a 2 (cix (x 2))) ≤ 0.316365 * G 43e-3 (cp a) (WithLp.toLp 2 x)
  · have h (i : Fin 3) : (x i-1.21*nu a i)^2 ≤ (dhi a i (cix (x i)):ℝ)/1000 :=
      (sq_le_sq' (neg_le.1 (le_max_of_le_left (by linarith only [(c i).1]))) (le_max_of_le_right (by linarith only [(c i).2]))).trans (o a (mem_range.1 q) i i.2 _ (l i)).2
    simp only [GTab,G,neg_mul]; gcongr
    --> ⊢ ‖WithLp.toLp 2 x - cp a‖ ^ 2 ≤ ↑(dhi a 0 (cix (x 0)) + dhi a 1 (cix (x 1)) + dhi a 2 (cix (x 2))) / 1000
    rw [dsq,Fin.sum_univ_three]; simp only [Nat.cast_add,add_div]
    --> ⊢ (x 0 - (cp a).ofLp 0) ^ 2 + (x 1 - (cp a).ofLp 1) ^ 2 + (x 2 - (cp a).ofLp 2) ^ 2 ≤ ↑(dhi a 0 (cix (x 0))) / 1000 + ↑(dhi a 1 (cix (x 1))) / 1000 + ↑(dhi a 2 (cix (x 2))) / 1000
    exact add_le_add (add_le_add (h 0) (h 1)) (h 2)
lemma RmO (H : Facts) (x) (p : x ∉ bx) : Rm (.toLp 2 x) ≤ 0 := by
  obtain ⟨-,-,-,-,-,-,⟨l,-⟩,-,-,-,-,-,⟨o,-⟩,-⟩ := H
  --> l : 0.6 ≤ lam
  --> o : ∀ i < 240, ∀ j < 240, ∀ k < 240, 78 ≤ i ∧ i < 162 ∧ 78 ≤ j ∧ j < 162 ∧ 78 ≤ k ∧ k < 162 ∨ ub (mo i) (mo j) (mo k) 867e-4 ≤ 0
  by_cases h : ∀ i, |x i|<12
  --> h : ∀ (i : Fin 3), |x i| < 12
  · have c i : ∃ n<240, (x i-mo n)^2 ≤ 0.0025 ∧ (78 ≤ n → n<162 → x i ∈ Set.Ico (-4.2) 4.2) := by
      obtain ⟨a,b⟩ := abs_lt.1 (h i)
      --> a : -12 < x i;  b : x i < 12
      have c := Nat.floor_le (a := 10*x i+120) (by linarith)
      --> c : ↑⌊10 * x i + 120⌋₊ ≤ 10 * x i + 120
      have d := Nat.lt_floor_add_one (10*x i+120)
      --> d : 10 * x i + 120 < ↑⌊10 * x i + 120⌋₊ + 1
      generalize ⌊10*x i+120⌋₊=n at c d
      --> n : ℕ;  c : ↑n ≤ 10 * x i + 120;  d : 10 * x i + 120 < ↑n + 1
      refine ⟨n,by rify; linarith,by unfold mo; nlinarith only [c,d],fun u v => ?_⟩
      --> u : 78 ≤ n;  v : n < 162  ⊢ x i ∈ Set.Ico (-4.2) 4.2
      have v : n ≤ 161 := by omega
      rify at u v; /-> u : 78 ≤ ↑n;  v : ↑n ≤ 161 -/ constructor <;> linarith
    choose n a b c using c
    --> n : Fin 3 → ℕ;  a : ∀ (i : Fin 3), n i < 240;  b : ∀ (i : Fin 3), (x i - mo (n i)) ^ 2 ≤ 25e-4
    --> c : ∀ (i : Fin 3), 78 ≤ n i → n i < 162 → x i ∈ Set.Ico (-4.2) 4.2
    rcases o _ (a 0) _ (a 1) _ (a 2) with ⟨q,r,s,t,u,v⟩|q
    --> q : 78 ≤ n 0;  r : n 0 < 162;  s : 78 ≤ n 1;  t : n 1 < 162;  u : 78 ≤ n 2;  v : n 2 < 162
    · exact (p fun i _ => by fin_cases i; exacts [c 0 q r,c 1 s t,c 2 u v]).elim
    --> q : ub (mo (n 0)) (mo (n 1)) (mo (n 2)) 867e-4 ≤ 0
    · exact (RmU (by norm_num) (by dsimp only; linarith [b 0,b 1,b 2])).trans q
  --> h : ¬∀ (i : Fin 3), |x i| < 12
  push Not at h; obtain ⟨i,h⟩ := h
  --> i : Fin 3;  h : 12 ≤ |x i|
  have A : ∑ a ∈ range 6, rem ‖.toLp 2 x-pt (nu a)‖ ≤ ∑ a ∈ range 6, 0.1 := sum_le_sum fun a q => by
    --> a : ℕ;  q : a ∈ range 6  ⊢ rem ‖WithLp.toLp 2 x - pt (nu a)‖ ≤ 0.1
    have b : |nu a i| ≤ 1.6 := by rw [mem_range] at q; clear h; /-> q : a < 6 -/ interval_cases a <;> fin_cases i <;> norm_num [nu,v3,abs_le]
    have c : |x i-nu a i| ≤ _ := PiLp.norm_apply_le (.toLp 2 x-pt (nu a)) i
    --> c : |x i - nu a ↑i| ≤ ‖WithLp.toLp 2 x - pt (nu a)‖
    refine (remM (d := 10.4) (norm_nonneg _) (by linarith [abs_sub_abs_le_abs_sub (x i) (nu a i)])).trans ?_
    --> ⊢ rho (max 1e-2 10.4) ≤ 0.1
    rw [max_eq_right (by norm_num),rho,neg_mul,exp_neg]; grw [min_le_right,← add_one_le_exp]; /-> ⊢ 16 * (1 / (16 * 10.4) + (0.7 * (16 * 10.4) ^ 2 + 1)⁻¹) ≤ 0.1 -/ norm_num
  have B : 0 ≤ Sc (.toLp 2 x) := by unfold Sc G; /-> ⊢ 0 ≤ ∑ a ∈ range 6, 0.316365 * rexp (-43e-3 * ‖WithLp.toLp 2 x - cp a‖ ^ 2) -/ positivity
  norm_num at A; unfold Rm; /-> A : ∑ a ∈ range 6, rem ‖WithLp.toLp 2 x - pt (nu a)‖ ≤ 3 / 5  ⊢ ∑ a ∈ range 6, rem ‖WithLp.toLp 2 x - pt (nu a)‖ - Sc (WithLp.toLp 2 x) - lam ≤ 0 -/ linarith
lemma toI (f : Space → ℝ) : ∫ x, f x = ∫ x : V3, f (.toLp 2 x) := ((EuclideanSpace.volume_preserving_symm_measurableEquiv_toLp (Fin 3)).symm.integral_comp' f).symm
def fo (a : Fin 4) (x : Space) := bc.indicator (tp (ff a)) x.ofLp
lemma foI (a) (u : Space → ℝ) : ∫ x, fo a x*u x = ∫ x, tp (ff a) x*u (.toLp 2 x) ∂m3u := by
  rw [toI,bcE,← integral_indicator bcM]; /-> ⊢ ∫ (x : V3), fo a (WithLp.toLp 2 x) * u (WithLp.toLp 2 x) = ∫ (x : V3), bc.indicator (fun x => tp (ff ↑a) x * u (WithLp.toLp 2 x)) x ∂volume -/ simp only [Set.indicator_mul_left,fo]
lemma nsep (a b) (p : a<6) (q : b<6) (n : a≠b) : 2^2 ≤ ‖pt (nu a)-pt (nu b)‖^2 := by
  rw [dsq,Fin.sum_univ_three]; /-> ⊢ 2 ^ 2 ≤ ((pt (nu a)).ofLp 0 - (pt (nu b)).ofLp 0) ^ 2 + ((pt (nu a)).ofLp 1 - (pt (nu b)).ofLp 1) ^ 2 + ((pt (nu a)).ofLp 2 - (pt (nu b)).ofLp 2) ^ 2 -/ interval_cases a <;> interval_cases b <;> first | exact (n rfl).elim | (simp [pt,nu,v3] <;> norm_num)
lemma gsum (x) : ∑ a ∈ range 6, G 256 (pt (nu a)) x ≤ 1.024 := by
  obtain ⟨b,p,h⟩ := exists_min_image (range 6) (fun a => ‖x-pt (nu a)‖) (by simp)
  --> b : ℕ;  p : b ∈ range 6;  h : ∀ x' ∈ range 6, ‖x - pt (nu b)‖ ≤ ‖x - pt (nu x')‖
  refine (sum_le_sum (g := fun a => (if a=b then 1 else 0)+(250:ℝ)⁻¹) fun a q => ?_).trans (by rw [sum_add_distrib,sum_ite_eq',if_pos p]; /-> ⊢ 1 + ∑ x ∈ range 6, 250⁻¹ ≤ 1.024 -/ norm_num)
  --> a : ℕ;  q : a ∈ range 6  ⊢ G 256 (pt (nu a)) x ≤ (if a = b then 1 else 0) + 250⁻¹
  split_ifs with n
  --> n : a = b  ⊢ G 256 (pt (nu a)) x ≤ 1 + 250⁻¹
  · exact le_add_of_le_of_nonneg (by simp [G]) (by norm_num)
  --> n : ¬a = b  ⊢ G 256 (pt (nu a)) x ≤ 0 + 250⁻¹
  have := le_of_sq_le_sq (nsep a b (mem_range.1 q) (mem_range.1 p) n) (norm_nonneg _)
  --> this : 2 ≤ ‖pt (nu a) - pt (nu b)‖
  have : 1 ≤ ‖x-pt (nu a)‖ := by linarith [h a q,norm_sub_le_norm_sub_add_norm_sub (pt (nu a)) x (pt (nu b)),norm_sub_rev x (pt (nu a))]
  rw [G,neg_mul,exp_neg,zero_add]; gcongr; /-> ⊢ 250 ≤ rexp (256 * ‖x - pt (nu a)‖ ^ 2) -/ nlinarith only [this,add_one_le_exp (256*‖x-pt (nu a)‖^2)]
lemma oneb (H : Facts) {u : Space → ℝ} (s : Sm u) (k : HasCompactSupport u) : ∫ x, ((Vn x-Sc x-lam)*u x^2-1/2*gq u x) ≤ ∑ a : Fin 4, dd a*(∫ x, fo a x*u x)^2 := by
  choose v v0 V using fun a => hardy s k (pt (nu a))
  --> v : ℕ → ℝ;  v0 : ∀ (a : ℕ), v a ≤ 0
  --> V : ∀ (a : ℕ), HI volume (fun x => (1 / ‖x - pt (nu a)‖ - rem ‖x - pt (nu a)‖) * u x ^ 2 - G 256 (pt (nu a)) x / 64 * gq u x) (v a)
  have A := HI.sum (range 6) fun a _ => V a
  --> A : HI volume (fun x => ∑ i ∈ range 6, ((1 / ‖x - pt (nu i)‖ - rem ‖x - pt (nu i)‖) * u x ^ 2 - G 256 (pt (nu i)) x / 64 * gq u x)) (∑ i ∈ range 6, v i)
  have A0 := sum_nonpos (s := range 6) fun a _ => v0 a
  --> A0 : ∑ i ∈ range 6, v i ≤ 0
  simp only [sum_sub_distrib,← sum_mul,← Vn.eq_1,← sum_div] at A
  --> A : HI volume (fun x => (Vn x - ∑ x_1 ∈ range 6, rem ‖x - pt (nu x_1)‖) * u x ^ 2 - (∑ i ∈ range 6, G 256 (pt (nu i)) x) / 64 * gq u x) (∑ i ∈ range 6, v i)
  have K := dI s k (continuous_const (y := 1)); simp only [one_mul] at K
  --> K : Integrable (fun x => gq u x) volume
  have I : Integrable fun x => (Vn x-Sc x-lam)*u x^2 := (((HI.sum (range 6) fun a _ => hi (vI s k (continuous_const (y := 1)) (pt (nu a)))).sub (hi (uI s k (g := fun x => Sc x+lam) (by unfold Sc; fun_prop)))).cg (fun x => by simp only [Vn,sum_range_succ,sum_range_zero]; ring) rfl).1
  have R : Integrable fun x => Rm x*u x^2 := ((((hi I).sub A).sub (hi (dI s k (g := fun x => (∑ a ∈ range 6, G 256 (pt (nu a)) x)/64) (by fun_prop)))).cg (fun x => by unfold Rm; ring) rfl).1
  have g0 x : 0 ≤ gq u x := by unfold gq; /-> ⊢ 0 ≤ ∑ d, (fderiv ℝ u x) (ee d) ^ 2 -/ positivity
  have B := ((hi I).sub ((hi K).mul (1/2))).le (((hi R).add A).sub ((hi K).mul 0.484)) (.of_forall fun x => by
    --> x : Space
    --> ⊢ … ≤ Rm x * u x ^ 2 + ((Vn x - ∑ x_1 ∈ range 6, rem ‖x - pt (nu x_1)‖) * u x ^ 2 - (∑ i ∈ range 6, G 256 (pt (nu i)) x) / 64 * gq u x) - 0.484 * gq u x
    unfold Rm; /-> ⊢ … ≤ (∑ a ∈ range 6, rem ‖x - pt (nu a)‖ - Sc x - lam) * u x ^ 2 + … - 0.484 * gq u x -/ linarith only [mul_le_mul_of_nonneg_right (gsum x) (g0 x)])
  --> B : (∫ (x : Space), (Vn x - Sc x - lam) * u x ^ 2) - 1 / 2 * ∫ (x : Space), gq u x ≤ (∫ (x : Space), Rm x * u x ^ 2) + ∑ i ∈ range 6, v i - 0.484 * ∫ (x : Space), gq u x
  have T {f : Space → ℝ} (h : Integrable f) : Integrable fun x : V3 => f (.toLp 2 x) := (PiLp.volume_preserving_toLp _).integrable_comp_of_integrable h
  have cv i : Continuous fun x : V3 => fderiv ℝ u (.toLp 2 x) (ee i) := (dC s _).comp (by fun_prop)
  have C := boxB H (u := fun x => u (.toLp 2 x)) (g := fun x => Rm (.toLp 2 x)*u (.toLp 2 x)^2) (s.continuous.comp (by fun_prop)) cv (fun i y x => by
    --> i : Fin (2 + 1);  y : Fin 2 → ℝ;  x : ℝ
    --> ⊢ HasDerivAt (fun t => u (WithLp.toLp 2 (ins i t y))) ((fderiv ℝ u (WithLp.toLp 2 (ins i x y))) (ee i)) x
    refine (s.differentiable (by simp) _).hasFDerivAt.comp_hasDerivAt x ?_
    --> ⊢ HasDerivAt (fun t => WithLp.toLp 2 (ins i t y)) (ee i) x
    refine ((((hasDerivAt_id' x).smul_const (ee i)).const_add (.toLp 2 (ins i 0 y))).congr_deriv (one_smul ..)).congr_of_eventuallyEq (.of_forall fun t => ?_)
    --> t : ℝ  ⊢ (fun t => WithLp.toLp 2 (ins i t y)) t = (fun x => WithLp.toLp 2 (ins i 0 y) + x • ee i) t
    ext j; refine Fin.succAboveCases i ?_ (fun j => ?_) j <;> simp) (by rw [bxE]; exact (T R).restrict) (fun x p => mul_le_mul_of_nonneg_right (RmI H x p) (sq_nonneg _))
  --> C : ∫ (x : V3), Rm (WithLp.toLp 2 x) * u (WithLp.toLp 2 x) ^ 2 ∂m3u ≤ 0.484 * ∑ i, ∫ (x : V3), (fderiv ℝ u (WithLp.toLp 2 x)) (ee i) ^ 2 ∂m3u + ∑ a ∈ range 4, dd a * (∫ (x : V3), tp (ff a) x * u (WithLp.toLp 2 x) ∂m3u) ^ 2
  rw [← integral_finset_sum _ fun i _ => (b2 (cv i)).integrable_sq,sum_range] at C
  --> C : … ≤ 0.484 * ∫ (a : V3), ∑ i, (fderiv ℝ u (WithLp.toLp 2 a)) (ee i) ^ 2 ∂m3u + ∑ i, dd ↑i * (∫ (x : V3), tp (ff ↑i) x * u (WithLp.toLp 2 x) ∂m3u) ^ 2
  simp only [← foI,← gq.eq_1] at C; rw [bxE] at C
  --> C : ∫ (x : V3) in bx, … ∂volume ≤ 0.484 * ∫ (a : V3) in bx, gq u (WithLp.toLp 2 a) ∂volume + ∑ x, dd ↑x * (∫ (x_1 : Space), fo x x_1 * u x_1) ^ 2
  have D := setIntegral_le_integral (s := bx) (T K) (.of_forall fun x => g0 _)
  --> D : ∫ (x : V3) in bx, gq u (WithLp.toLp 2 x) ≤ ∫ (x : V3), gq u (WithLp.toLp 2 x)
  have E := integral_add_compl bxM (T R)
  --> E : ∫ (x : V3) in bx, Rm (WithLp.toLp 2 x) * u (WithLp.toLp 2 x) ^ 2 ∂volume + ∫ (x : V3) in bxᶜ, Rm (WithLp.toLp 2 x) * u (WithLp.toLp 2 x) ^ 2 ∂volume = ∫ (x : V3), Rm (WithLp.toLp 2 x) * u (WithLp.toLp 2 x) ^ 2 ∂volume
  have F := setIntegral_nonpos (μ := volume) bxM.compl fun x p => mul_nonpos_of_nonpos_of_nonneg (RmO H x p) (sq_nonneg (u (.toLp 2 x)))
  --> F : ∫ (x : V3) in bxᶜ, Rm (WithLp.toLp 2 x) * u (WithLp.toLp 2 x) ^ 2 ≤ 0
  rw [((hi I).sub ((hi K).mul (1/2))).2]
  --> ⊢ (∫ (x : Space), (Vn x - Sc x - lam) * u x ^ 2) - 1 / 2 * ∫ (x : Space), gq u x ≤ …
  linarith only [A0,B,C,D,E,F,toI (gq u),toI fun x => Rm x*u x^2]

end SE

lemma foL (a) : MemLp (fo a) 2 := by
  have : MemLp (bc.indicator (tp (ff a))) 2 volume := (memLp_indicator_iff_restrict bcM).2 (by rw [← bcE]; /-> ⊢ MemLp (tp (ff ↑a)) 2 m3u -/ exact b2 (by unfold tp; /-> ⊢ Continuous fun x => ∑ i ∈ range nb, ff (↑a) i * c3 (kv i) x -/ fun_prop))
  exact this.comp_measurePreserving (PiLp.volume_preserving_ofLp _)
lemma foO (H : Facts) (a b) : ∫ x, fo a x*fo b x=if a=b then 1 else 0 := by
  have h := H.2.2.2.2.2.2.2.1 a a.2 b b.2
  --> h : ∑ i ∈ range nb, ff (↑a) i * ff (↑b) i = if ↑a = ↑b then 1 else 0
  simp only [Fin.val_inj] at h
  --> h : ∑ i ∈ range nb, ff (↑a) i * ff (↑b) i = if a = b then 1 else 0
  rw [foI,← h,← (tpO H _ _).2,bcE]; /-> ⊢ ∫ (x : V3) in bc, tp (ff ↑a) x * fo b (WithLp.toLp 2 x) ∂volume = ∫ (x : V3) in bc, (fun x => tp (ff ↑a) x * tp (ff ↑b) x) x ∂volume -/ exact setIntegral_congr_fun bcM fun x p => by simp [fo,p]
lemma foR (H : Facts) (a x) : fo a (rot x)=(-1)^a.1*fo a x := by
  have h := H.2.2.2.2.2.2.2.2.1
  --> h : ∀ i < nb, pa i < nb ∧ pa (pa i) = i ∧ kk (pa i) 0 = kk i 0 ∧ kk (pa i) 1 = kk i 2 ∧ kk (pa i) 2 = kk i 1 ∧ ∀ a < 4, ff a (pa i) * (-1) ^ (kk i 0 + kk i 1 + kk i 2) = (-1) ^ a * ff a i
  have c k x : co k (-x)=(-1)^k*co k x := by
    simp only [co,cs]; rw [show om k*(-x+4.2)=k*π-om k*(x+4.2) by rw [← omL]; ring,cos_nat_mul_pi_sub]; /-> ⊢ nc k * ((-1) ^ k * cos (om k * (x + 4.2))) = (-1) ^ k * (nc k * cos (om k * (x + 4.2))) -/ ring
  have m : (rot x).ofLp ∈ bc ↔ x.ofLp ∈ bc := by
    simp only [bc,Set.mem_univ_pi]; simp [Fin.forall_fin_succ,rot]; /-> ⊢ (x.ofLp 0 ≤ 4.2 ∧ -x.ofLp 0 ≤ 4.2) ∧ (x.ofLp 2 ≤ 4.2 ∧ -x.ofLp 2 ≤ 4.2) ∧ x.ofLp 1 ≤ 4.2 ∧ -x.ofLp 1 ≤ 4.2 ↔ (-4.2 ≤ x.ofLp 0 ∧ x.ofLp 0 ≤ 4.2) ∧ (-4.2 ≤ x.ofLp 1 ∧ x.ofLp 1 ≤ 4.2) ∧ -4.2 ≤ x.ofLp 2 ∧ x.ofLp 2 ≤ 4.2 -/ grind
  unfold fo
  --> ⊢ bc.indicator (tp (ff ↑a)) (rot x).ofLp = (-1) ^ ↑a * bc.indicator (tp (ff ↑a)) x.ofLp
  by_cases p : x.ofLp ∈ bc
  swap; /-> p : x.ofLp ∉ bc -/ simp [p,m]
  --> p : x.ofLp ∈ bc
  rw [Set.indicator_of_mem p,Set.indicator_of_mem (m.2 p),tp,tp,mul_sum]
  --> ⊢ ∑ i ∈ range nb, ff (↑a) i * c3 (kv i) (rot x).ofLp = ∑ i ∈ range nb, (-1) ^ ↑a * (ff (↑a) i * c3 (kv i) x.ofLp)
  refine invsum nb pa (fun t p => ⟨(h t p).1,(h t p).2.1⟩) fun t q => ?_
  --> t : ℕ;  q : t < nb
  --> ⊢ ff (↑a) (pa t) * c3 (kv (pa t)) (rot x).ofLp = (-1) ^ ↑a * (ff (↑a) t * c3 (kv t) x.ofLp)
  obtain ⟨-,-,b,d,e,f⟩ := h t q
  --> b : kk (pa t) 0 = kk t 0;  d : kk (pa t) 1 = kk t 2;  e : kk (pa t) 2 = kk t 1
  --> f : ∀ a < 4, ff a (pa t) * (-1) ^ (kk t 0 + kk t 1 + kk t 2) = (-1) ^ a * ff a t
  rw [← mul_assoc,← f a a.2]; simp [c3,Fin.prod_univ_three,kv,rot,b,d,e,c]; /-> ⊢ ff (↑a) (pa t) * ((-1) ^ kk t 0 * co (kk t 0) (x.ofLp 0) * ((-1) ^ kk t 2 * co (kk t 2) (x.ofLp 2)) * ((-1) ^ kk t 1 * co (kk t 1) (x.ofLp 1))) = ff (↑a) (pa t) * (-1) ^ (kk t 0 + kk t 1 + kk t 2) * (co (kk t 0) (x.ofLp 0) * co (kk t 1) (x.ofLp 1) * co (kk t 2) (x.ofLp 2)) -/ ring
lemma kerB {r : ℝ} (h : 0<r) : 0.483*exp (-0.043*r^2) ≤ 1/r := by
  have a : 1.648 ≤ exp 0.5 := le_trans (by norm_num [sum_range_succ,Nat.factorial]) (sum_le_exp_of_nonneg (by norm_num) 5)
  have b := mul_le_mul a (add_one_le_exp (0.043*r^2-0.5)) (by nlinarith) (exp_nonneg _)
  --> b : 1.648 * (43e-3 * r ^ 2 - 0.5 + 1) ≤ rexp 0.5 * rexp (43e-3 * r ^ 2 - 0.5)
  rw [← exp_add,add_sub_cancel] at b
  --> b : 1.648 * (43e-3 * r ^ 2 - 0.5 + 1) ≤ rexp (43e-3 * r ^ 2)
  rw [neg_mul,exp_neg,← div_eq_mul_inv,div_le_div_iff₀ (exp_pos _) h]; /-> ⊢ 0.483 * r ≤ 1 * rexp (43e-3 * r ^ 2) -/ nlinarith only [b,sq_nonneg (2*1.648*0.043*r-0.483)]
lemma kerP {ι : Type} [Fintype ι] (c : ι → ℝ) (P : ι → Space) : 0 ≤ ∑ i, c i*∑ j, c j*G 0.043 (P j) (P i) := by
  have A := (HI.bil univ c c fun i _ j _ => GGI (a := 0.086) (b := 0.086) (by norm_num) (P i) (P j)).2
  --> A : ∫ (x : Space), (fun x => ∑ i, c i * ∑ j, c j * (G 86e-3 (P i) x * G 86e-3 (P j) x)) x = ∑ i, c i * ∑ j, c j * (G (86e-3 * 86e-3 / (86e-3 + 86e-3)) (P j) (P i) * √(π / (86e-3 + 86e-3)) ^ 3)
  have B := (integral_nonneg fun x => by beta_reduce; rw [bil]; exact mul_self_nonneg _).trans_eq A
  --> B : 0 ≤ ∑ i, c i * ∑ j, c j * (G (86e-3 * 86e-3 / (86e-3 + 86e-3)) (P j) (P i) * √(π / (86e-3 + 86e-3)) ^ 3)
  simp only [← mul_assoc,← sum_mul] at B
  --> B : 0 ≤ (∑ i, c i * ∑ i_1, c i_1 * G (86e-3 * 86e-3 / (86e-3 + 86e-3)) (P i_1) (P i)) * √(π / (86e-3 + 86e-3)) ^ 3
  rw [show (0.086*0.086/(0.086+0.086):ℝ)=0.043 by norm_num] at B
  --> B : 0 ≤ (∑ i, c i * ∑ i_1, c i_1 * G 43e-3 (P i_1) (P i)) * √(π / (86e-3 + 86e-3)) ^ 3
  exact nonneg_of_mul_nonneg_left B (by positivity)
lemma potB : ∀ᵐ x : Cf, EN-0.483*(2+0.655^2/2*CC)+∑ i, (Sc (x i)-Vn (x i)) ≤ states.potential x := by
  have h : ∀ᵐ x : Cf, ∀ i j, i≠j → 0<‖x i-x j‖ := by simp only [ae_all_iff]; /-> ⊢ ∀ (i i_1 : Fin 4), i ≠ i_1 → ∀ᵐ (a : Cf), 0 < ‖a i - a i_1‖ -/ exact fun i j => pne
  refine h.mono fun x h => ?_
  --> x : Cf;  h : ∀ (i j : Fin 4), i ≠ j → 0 < ‖x i - x j‖
  have k i j n : 0.483*G 0.043 (x j) (x i) ≤ _ := kerB (h i j n)
  --> k : ∀ (i j : Fin 4), i ≠ j → 0.483 * G 43e-3 (x j) (x i) ≤ 1 / ‖x i - x j‖
  have A := kerP (Sum.elim (fun _ : Fin 4 => 1) fun _ : Fin 6 => -0.655) (Sum.elim x (cp ·))
  --> A : 0 ≤ ∑ i, Sum.elim (fun x => 1) (fun x => -0.655) i * ∑ j, Sum.elim (fun x => 1) (fun x => -0.655) j * G 43e-3 (Sum.elim x (fun x => cp ↑x) j) (Sum.elim x (fun x => cp ↑x) i)
  have C : ∑ a : Fin 6, ∑ b : Fin 6, G 0.043 (cp b) (cp a)=CC := by simp only [CC,sum_range,G,dsq]; /-> ⊢ ∑ x, ∑ b, rexp (-43e-3 * ∑ x_1, ((cp ↑x).ofLp x_1 - (cp ↑b).ofLp x_1) ^ 2) = ∑ i, ∑ i_1, rexp (-43e-3 * ∑ i_2, (1.21 * nu ↑i ↑i_2 - 1.21 * nu ↑i_1 ↑i_2) ^ 2) -/ rfl
  simp only [Fintype.sum_sum_type,Sum.elim_inl,Sum.elim_inr,one_mul,← mul_sum,sum_add_distrib,C] at A
  --> A : 0 ≤ ∑ x_1, ∑ a₁, G 43e-3 (x a₁) (x x_1) + -0.655 * ∑ i, ∑ i_1, G 43e-3 (cp ↑i_1) (x i) + -0.655 * (∑ x_1, ∑ a₁, G 43e-3 (x a₁) (cp ↑x_1) + -0.655 * CC)
  rw [sum_comm (s := (univ : Finset (Fin 6)))] at A
  --> A : 0 ≤ … + -0.655 * (∑ y, ∑ x_1, G 43e-3 (x y) (cp ↑x_1) + -0.655 * CC)
  simp only [fun i a => Gs 0.043 (x i) (cp a)] at A
  --> A : 0 ≤ … + -0.655 * (∑ i, ∑ i_1, G 43e-3 (cp ↑i_1) (x i) + -0.655 * CC)
  have z y : G 0.043 y y=1 := by simp [G]
  simp only [potE,Sc,sum_range,← mul_sum]
  --> ⊢ … + ∑ x_1, (0.316365 * ∑ i, G 43e-3 (cp ↑i) (x x_1) - Vn (x x_1)) ≤ ∑ i, ((∑ j, if j < i then 1 / ‖x i - x j‖ else 0) - Vn (x i)) + EN
  simp only [Fin.sum_univ_four,z,Fin.reduceLT,if_true,if_false] at A ⊢
  --> ⊢ … + (0.316365 * ∑ i, G 43e-3 (cp ↑i) (x 0) - Vn (x 0) + (0.316365 * ∑ i, G 43e-3 (cp ↑i) (x 1) - Vn (x 1)) + (0.316365 * ∑ i, G 43e-3 (cp ↑i) (x 2) - Vn (x 2)) + (0.316365 * ∑ i, G 43e-3 (cp ↑i) (x 3) - Vn (x 3))) ≤ 0 + 0 + 0 + 0 - Vn (x 0) + (1 / ‖x 1 - x 0‖ + 0 + 0 + 0 - Vn (x 1)) + (1 / ‖x 2 - x 0‖ + 1 / ‖x 2 - x 1‖ + 0 + 0 - Vn (x 2)) + (1 / ‖x 3 - x 0‖ + 1 / ‖x 3 - x 1‖ + 1 / ‖x 3 - x 2‖ + 0 - Vn (x 3)) + EN
  have s i j := Gs 0.043 (x i) (x j)
  --> s : ∀ (i j : Fin 4), G 43e-3 (x i) (x j) = G 43e-3 (x j) (x i)
  linarith only [A,k 1 0 (by decide),k 2 0 (by decide),k 3 0 (by decide),k 2 1 (by decide),k 3 1 (by decide),k 3 2 (by decide),s 0 1,s 0 2,s 0 3,s 1 2,s 1 3,s 2 3]
lemma potI {f : Cf → ℝ} (c : Continuous f) (k : HasCompactSupport f) : Integrable fun x => states.potential x*f x^2 := by
  have g (_ : Fin 4) := GI one_pos 0
  --> g : ∀ (x : Fin 4), HI volume (G 1 0) (√(π / 1) ^ 3)
  have I : Integrable fun x => states.potential x*∏ i, G 1 0 (x i) := (((HI.sum univ fun i _ => (HI.sum univ fun j _ => HI.it (j < i) fun p => GW (fun _ => one_pos) (fun _ => 0) p.ne').sub (HI.sum (range 6) fun a _ => pi1' g i (GV one_pos 0 (pt (nu a))))).add ((HI.pi g).mul EN)).cg (fun x => by simp only [potE,Vn,add_mul,sum_mul,sub_mul,ite_mul,zero_mul]) rfl).1
  have p (x : Cf) : ∏ i, G 1 0 (x i) ≠ 0 := by unfold G; /-> ⊢ ∏ i, rexp (-1 * ‖x i - 0‖ ^ 2) ≠ 0 -/ positivity
  have C := (c.div (by fun_prop) p).mul c
  --> C : Continuous ((f / fun x => ∏ i, G 1 0 (x i)) * f)
  obtain ⟨b,B⟩ := C.bounded_above_of_compact_support k.mul_left
  --> b : ℝ;  B : ∀ (x : Cf), ‖((f / fun x => ∏ i, G 1 0 (x i)) * f) x‖ ≤ b
  refine (I.bdd_mul C.aestronglyMeasurable (.of_forall B)).congr (.of_forall fun x => ?_)
  --> x : Fin 4 → Space
  --> ⊢ (fun x => ((f / fun x => ∏ i, G 1 0 (x i)) * f) x * (states.potential x * ∏ i, G 1 0 (x i))) x = … x
  have := p x
  --> this : ∏ i, G 1 0 (x i) ≠ 0
  simp only [Pi.mul_apply,Pi.div_apply]; /-> ⊢ (f x / ∏ i, G 1 0 (x i)) * f x * (states.potential x * ∏ i, G 1 0 (x i)) = states.potential x * f x ^ 2 -/ field_simp
lemma lower (H : Facts) (f) (h : states.IsState f) : EN-0.483*(2+0.655^2/2*CC)-4*lam-dd 0-dd 1-dd 2 ≤ states.energy f := by
  obtain ⟨s,k,a,n⟩ := h
  --> s : ContDiff ℝ (↑⊤) f;  k : HasCompactSupport f;  a : states.Allowed f
  --> n : ∫ (x : Fin 4 → Space), f x ^ 2 = 1
  have c := s.continuous
  --> c : Continuous f
  have M : MemLp f 2 := c.memLp_of_hasCompactSupport k
  have N : HI volume _ _ := ⟨M.integrable_sq,n⟩
  --> N : HI volume (fun x => f x ^ 2) 1
  obtain ⟨-,d,d2,d1,d0⟩ := H.2.2.2.2.2.2.1
  --> d : 0 ≤ dd 3;  d2 : dd 3 ≤ dd 2;  d1 : dd 3 ≤ dd 1;  d0 : dd 3 ≤ dd 0
  obtain ⟨v,l,V⟩ := fermi fo foL (foO H) (foR H) (dd ·) d (fun a => by fin_cases a; exacts [d0,d1,d2,le_rfl]) M a.1 a.2
  --> v : ℝ;  l : v ≤ (dd ↑0 + dd ↑1 + dd ↑2) * ∫ (x : Cf), f x ^ 2
  --> V : HI volume (fun y => ∑ i, ∑ a, dd ↑a * (∫ (x : Space), fo a x * f (ins i x y)) ^ 2) v
  have K i := (HI.sum univ fun d _ => hi (MemLp.integrable_sq (μ := volume) ((dC s (Pi.single i (ee d))).memLp_of_hasCompactSupport (k.fderiv_apply ℝ _)))).mul (1/2)
  --> K : ∀ (i : Fin 4), HI volume (fun x => 1 / 2 * ∑ i_1, (fderiv ℝ f x) (Pi.single i (ee i_1)) ^ 2) (1 / 2 * ∑ i_1, ∫ (x : Fin 4 → Space), (fderiv ℝ f x) (Pi.single i (ee i_1)) ^ 2)
  have J i : Integrable fun x : Cf => Vn (x i)*f x^2 := by
    have I := (HI.sum (range 6) fun a _ => pi1' (fun _ => GI one_pos 0) i (GV one_pos 0 (pt (nu a)))).1
    --> I : Integrable (fun x => ∑ i_1 ∈ range 6, 1 / ‖x i - pt (nu i_1)‖ * ∏ k, G 1 0 (x k)) volume
    simp only [← sum_mul,← Vn.eq_1] at I
    --> I : Integrable (fun x => Vn (x i) * ∏ k, G 1 0 (x k)) volume
    have p (x : Cf) : ∏ i, G 1 0 (x i) ≠ 0 := by unfold G; positivity
    have C := (c.div (by fun_prop) p).mul c
    --> C : Continuous ((f / fun x => ∏ i, G 1 0 (x i)) * f)
    obtain ⟨b,B⟩ := C.bounded_above_of_compact_support k.mul_left
    --> b : ℝ;  B : ∀ (x : Fin 4 → Space), ‖((f / fun x => ∏ i, G 1 0 (x i)) * f) x‖ ≤ b
    refine (I.bdd_mul C.aestronglyMeasurable (.of_forall B)).congr (.of_forall fun x => ?_)
    --> x : Fin 4 → Space
    --> ⊢ (fun x => ((f / fun x => ∏ i, G 1 0 (x i)) * f) x * (Vn (x i) * ∏ k, G 1 0 (x k))) x = (fun x => Vn (x i) * f x ^ 2) x
    have := p x
    --> this : ∏ i, G 1 0 (x i) ≠ 0
    simp only [Pi.mul_apply,Pi.div_apply]; /-> ⊢ (f x / ∏ i, G 1 0 (x i)) * f x * (Vn (x i) * ∏ i, G 1 0 (x i)) = Vn (x i) * f x ^ 2 -/ field_simp
  have L i : Integrable fun x : Cf => (Sc (x i)+lam)*f x*f x := Continuous.integrable_of_hasCompactSupport (by unfold Sc; fun_prop) k.mul_left
  have O i := ((hi (J i)).sub (hi (L i))).sub (K i)
  --> O : ∀ (i : Fin 4), HI volume (fun x => Vn (x i) * f x ^ 2 - (Sc (x i) + lam) * f x * f x - 1 / 2 * ∑ i_1, (fderiv ℝ f x) (Pi.single i (ee i_1)) ^ 2) (((∫ (x : Cf), Vn (x i) * f x ^ 2) - ∫ (x : Cf), (Sc (x i) + lam) * f x * f x) - 1 / 2 * ∑ i_1, ∫ (x : Fin 4 → Space), (fderiv ℝ f x) (Pi.single i (ee i_1)) ^ 2)
  have A := (HI.sum univ fun i _ => (O i).sl i).le V (.of_forall fun y => sum_le_sum fun i _ => by
    --> y : Fin 3 → Space;  i : Fin 4;  x✝ : i ∈ univ
    --> ⊢ ∫ (x : Space), Vn (ins i x y i) * f (ins i x y) ^ 2 - (Sc (ins i x y i) + lam) * f (ins i x y) * f (ins i x y) - 1 / 2 * ∑ i_1, (fderiv ℝ f (ins i x y)) (Pi.single i (ee i_1)) ^ 2 ≤ ∑ a, dd ↑a * (∫ (x : Space), fo a x * f (ins i x y)) ^ 2
    have e (x : Space) : ins i x y=Function.update (ins i 0 y) i x := by simp [ins]
    have S : Sm fun x => f (ins i x y) := s.comp (by rw [funext e]; /-> ⊢ ContDiff ℝ (↑⊤) (Function.update (ins i 0 y) i) -/ exact contDiff_update ..)
    refine le_trans (le_of_eq ?_) (oneb H S (.intro (k.image (continuous_apply i)) fun x p => by
      --> x : Space;  p : x ∉ (fun p => p i) '' tsupport f  ⊢ f (ins i x y) = 0
      by_contra q; /-> q : ¬f (ins i x y) = 0  ⊢ False -/ exact p ⟨_,subset_tsupport _ q,by simp⟩))
    --> ⊢ … = ∫ (x : Space), (Vn x - Sc x - lam) * f (ins i x y) ^ 2 - 1 / 2 * gq (fun x => f (ins i x y)) x
    have D x v : fderiv ℝ (fun x => f (ins i x y)) x v=fderiv ℝ f (ins i x y) (Pi.single i v) := (lnD S x v).unique ((lnD s _ _).congr_of_eventuallyEq (.of_forall fun t => congrArg f (funext fun j => by refine Fin.succAboveCases i ?_ (fun j => ?_) j <;> simp)))
    congr 1; ext x; simp only [gq,D]; simp only [ins,Fin.insertNth_apply_same]; /-> x : Space  ⊢ Vn x * f (i.insertNth x y) ^ 2 - (Sc x + lam) * f (i.insertNth x y) * f (i.insertNth x y) - 1 / 2 * ∑ x_1, (fderiv ℝ f (i.insertNth x y)) (Pi.single i (ee x_1)) ^ 2 = (Vn x - Sc x - lam) * f (i.insertNth x y) ^ 2 - 1 / 2 * ∑ x_1, (fderiv ℝ f (i.insertNth x y)) (Pi.single i (ee x_1)) ^ 2 -/ ring)
  --> A : ∑ i, (((∫ (x : Cf), Vn (x i) * f x ^ 2) - ∫ (x : Cf), (Sc (x i) + lam) * f x * f x) - 1 / 2 * ∑ i_1, ∫ (x : Fin 4 → Space), (fderiv ℝ f x) (Pi.single i (ee i_1)) ^ 2) ≤ v
  have E : HI volume _ (states.energy f) := hi (((HI.sum univ fun i _ => K i).add (hi (potI c k))).cg (fun x => by rw [kinE,← mul_sum]) rfl).1
  --> E : HI volume (fun x => kinetic states.mass f x + states.potential x * f x ^ 2) (states.energy f)
  have B := (N.mul (EN-0.483*(2+0.655^2/2*CC)-4*lam)).le (E.add (HI.sum univ fun i _ => O i)) (potB.mono fun x p => by
    --> x : Cf;  p : EN - 0.483 * (2 + 0.655 ^ 2 / 2 * CC) + ∑ i, (Sc (x i) - Vn (x i)) ≤ states.potential x
    --> ⊢ (… - 4 * lam) * f x ^ 2 ≤ kinetic states.mass f x + states.potential x * f x ^ 2 + ∑ i, (Vn (x i) * f x ^ 2 - (Sc (x i) + lam) * f x * f x - 1 / 2 * ∑ i_1, (fderiv ℝ f x) (Pi.single i (ee i_1)) ^ 2)
    have := mul_le_mul_of_nonneg_right p (sq_nonneg (f x))
    --> this : (EN - 0.483 * (2 + 0.655 ^ 2 / 2 * CC) + ∑ i, (Sc (x i) - Vn (x i))) * f x ^ 2 ≤ states.potential x * f x ^ 2
    simp only [kinE,Fin.sum_univ_four] at this ⊢; /-> this : (… + (Sc (x 0) - Vn (x 0) + (Sc (x 1) - Vn (x 1)) + (Sc (x 2) - Vn (x 2)) + (Sc (x 3) - Vn (x 3)))) * f x ^ 2 ≤ states.potential x * f x ^ 2  ⊢ (long) -/ linarith only [this])
  --> B : (EN - 0.483 * (2 + 0.655 ^ 2 / 2 * CC) - 4 * lam) * 1 ≤ states.energy f + ∑ i, (((∫ (x : Cf), Vn (x i) * f x ^ 2) - ∫ (x : Cf), (Sc (x i) + lam) * f x * f x) - 1 / 2 * ∑ i_1, ∫ (x : Fin 4 → Space), (fderiv ℝ f x) (Pi.single i (ee i_1)) ^ 2)
  rw [n] at l; change v ≤ (dd 0+dd 1+dd 2)*1 at l
  linarith only [A,B,l]
theorem main : Facts → Claim (-2.196512) ∧ ¬Claim (-1.329266) := by
  intro H
  --> H : Facts
  have U := H.2.2.2.2.1.2
  --> U : EE / NN + EN < -1.329266
  have L : _ ∈ lowerBounds (states.energy '' {f | states.IsState f}) := Set.forall_mem_image.2 fun f h => H.2.2.2.2.2.1.trans (lower H f h)
  --> L : -2.196512 ∈ lowerBounds (states.energy '' {f | states.IsState f})
  refine ⟨le_csInf ?_ L,not_le.2 ((upper H fun f h => csInf_le ⟨_,L⟩ ⟨f,h,rfl⟩).trans_lt U)⟩
  --> ⊢ (states.energy '' {ψ | states.IsState ψ}).Nonempty
  by_contra n
  --> n : ¬(states.energy '' {ψ | states.IsState ψ}).Nonempty  ⊢ False
  linarith [upper H (q := EE/NN+EN+1) fun f h => (n ⟨_,f,h,rfl⟩).elim]
```
